# Critical point of an anisotropic Ising model in three dimensions: bounds proved in Lean

## Problem

The ferromagnetic Ising model on Z³ has nearest-neighbour couplings 1, 3/4 and 1/2 along the three axes, and no field. A configuration σ of spins ±1 has weight exp(β Σ J σ(x) σ(y)), summed over the bonds. The number is the critical inverse temperature: the infimum of the β at which the spontaneous magnetisation is positive. It is less than 1.

## Result

The exact value is between 0.29382 and 0.31304. The bounds differ by 6.1% of the upper one.

## The claim in Lean 4

```lean
import Mathlib

namespace Problem

noncomputable section

abbrev Site := Fin 3 → ℤ

def box (n : ℕ) : Finset Site := Fintype.piFinset fun _ => Finset.Icc (-(n : ℤ)) n

def coupling : Fin 3 → ℝ := ![1, 3 / 4, 1 / 2]

/-- A configuration is given by its set `S` of minus spins. -/
def spin (S : Finset Site) (x : Site) : ℝ := if x ∈ S then -1 else 1

/-- The sum includes every bond that touches `box n`. -/
def weight (β : ℝ) (n : ℕ) (S : Finset Site) : ℝ :=
  Real.exp (β * ∑ x ∈ box (n + 1), ∑ i : Fin 3, coupling i * spin S x * spin S (x + Pi.single i 1))

/-- The mean spin at the origin, when all spins outside `box n` are plus. -/
def magnetisation (β : ℝ) (n : ℕ) : ℝ :=
  (∑ S ∈ (box n).powerset, spin S 0 * weight β n S) / ∑ S ∈ (box n).powerset, weight β n S

def Ordered (β : ℝ) : Prop := ∃ c : ℝ, 0 < c ∧ ∀ n, c ≤ magnetisation β n

end

end Problem

noncomputable def value : ℝ :=
  sInf (insert 1 {β : ℝ | 0 ≤ β ∧ Problem.Ordered β})

def Lower (b : ℝ) : Prop := b ≤ value

def Upper (b : ℝ) : Prop := value ≤ b
```

## Numerical facts for the lower bound

These assertions were checked in ball arithmetic. The proof assumes them, as the proposition `Facts` about exact real numbers, with their definitions in the namespace `Numerics`. A body of `...` stands for an array in the certificate.

```python
bits = 64
# ---------- geometry: a site is x + 64 y + 4096 z, a direction is 2..7, a frame s < 8 reflects some axes,
# ---------- a word lists the last steps in octal, newest step lowest
def tau3(k: Nat) -> Nat: ...
T0 = tau3(0)
T1 = tau3(1)
T2 = tau3(2)
@table(8)
def TT(d: Nat) -> Nat:
    return tau3(d // 2 - 1)
assert all(1 - 2 / (exp(2 * 0.29382 * (1 / 2 + k / 4)) + 1) <= tau3(k) / 1048576 and tau3(k) < 1048576 for k in range(3))
@table(8)
def dl(a: Nat) -> Nat:
    return 4097 if a == 2 else 4095 if a == 3 else 4160 if a == 4 else 4032 if a == 5 else 8192 if a == 6 else 0
def mv(x: Nat, a: Nat) -> Nat:
    return x + dl(a) - (4096 + 0 * a)  # the zero stops Lean from unfolding the subtraction
def opp(a: Nat) -> Nat:
    return a + 1 - 2 * (a % 2)
@table(8, 8)
def ad(s: Nat, d: Nat) -> Nat:
    return d if s // 2 ** (d // 2 - 1) % 2 == 0 else opp(d)
@table(8, 8)
def ns(s: Nat, d: Nat) -> Nat:
    return s if d % 2 == 0 else s + 2 ** (d // 2 - 1) if ad(s, d) == d else s - 2 ** (d // 2 - 1)
@table(8, 8)
def bd(s: Nat, d: Nat) -> Nat:
    return dl(opp(ad(ns(s, d), d)))
def bk(x: Nat, s: Nat, d: Nat) -> Nat:
    return x + bd(s, d) - (4096 + 0 * d)
def mem(x: Nat, s: Nat, p: Nat, u: Nat, v: Nat, a: Nat) -> Nat:
    y = bk(x, s, p % 8)
    t = ns(s, p % 8)
    return 0 if p % 8 < 2 else 1 if (u == y and ad(t, a) <= p % 8) or (v == y and ad(t, opp(a)) <= p % 8) else mem(y, t, p // 8, u, v, a)
def gone(x: Nat, s: Nat, p: Nat, d: Nat) -> Nat:
    return mem(x, s, p, x, mv(x, ad(s, d)), ad(s, d))
@table(8, 8, 8, 8)
def sub1(s: Nat, t: Nat, d: Nat, e: Nat) -> Nat:
    return 1 if 2 <= e and ad(s, d) == ad(t, e) and sum(1 if ad(s, a) <= d and e < ad(t, a) else 0 for a in range(8)) == 0 else 0
def subw(s: Nat, t: Nat, q: Nat, p: Nat) -> Nat:
    u = ns(s, q % 8)
    v = ns(t, p % 8)
    return 1 if q % 8 < 2 else 0 if sub1(u, v, q % 8, p % 8) == 0 else subw(u, v, q // 8, p // 8)
# ---------- upper bounds on two-point functions inside a small domain, in units of 2^-24
def loc(x: Nat) -> Nat: ...
def site(l: Nat) -> Nat: ...
def lw(i: Nat) -> Nat: ...
def lnext(i: Nat, d: Nat) -> Nat: ...
def mir(s: Nat, l: Nat) -> Nat: ...
def yrep(l: Nat) -> Nat: ...
def psid(y: Nat, x: Nat, s: Nat, i: Nat) -> Nat: ...
def expo(k: Nat) -> Nat: ...
@table(2097152)
def lix(p: Nat) -> Nat:
    return 0 if p % 8 < 2 else lnext(lix(p // 8), p % 8)
def psi(x: Nat, s: Nat, i: Nat, y: Nat) -> Nat:
    r = yrep(loc(y))
    return expo(psid(r // 8, mir(r % 8, loc(x)), ns(ns(ns(s, 2 + r % 2), 4 + r // 2 % 2), 6 + r // 4 % 2), i))
def dist(y: Nat, x: Nat) -> Nat: ...
def hi(n: Nat, x: Nat, s: Nat, p: Nat, d: Nat, y: Nat, b: Nat) -> Nat:
    z = mv(x, ad(s, d % 8))
    c = b * TT(d % 8) // 1048576
    return 16777216 if n == 0 or x == y else 0 if 8 <= d else hi(n - 1, x, s, p, d + 1, y, b) if loc(z) == 0 or gone(x, s, p, d) != 0 else hi(n - 1, x, s, p, d + 1, y, b) + TT(d) * (hi(n - 1, z, ns(s, d), 8 * p + d, 2, y, c) if p < 144115188075855872 and dist(loc(y), loc(z)) < c else psi(z, ns(s, d), lix((8 * p + d) % 2097152), y)) // 1048576 + 1
assert all(loc(x) == 0 or (loc(x) < 158 and site(loc(x)) == x and 24 <= x % 64 and x % 64 < 40 and 24 <= x // 64 % 64 and x // 64 % 64 < 40 and 24 <= x // 4096 and x // 4096 < 40) for x in range(262144))
assert all(lix(p) < 56 and all(subw(s, s, lw(lix(p)), p) != 0 for s in range(8)) for p in range(2097152))
assert all(lw(i) < 2097152 and psi(site(x), s, i, site(y)) < 1073741824 and hi(200, site(x), s, lw(i), 2, site(y), 0) < psi(site(x), s, i, site(y)) for y in range(158) for x in range(158) for s in range(8) for i in range(56))
# ---------- loops through the tip, with lower bounds on their weights in units of 2^-40
def gap(k: Nat) -> Nat: ...
def size(t: Nat, d: Nat) -> Nat: ...
def start(t: Nat, d: Nat) -> Nat: ...
@table(321632)
def key(k: Nat) -> Nat:
    return gap(k) + (0 if k == 0 else key(k - 1))
def rev(p: Nat, c: Nat) -> Nat:
    return c if p % 8 < 2 else rev(p // 8, 8 * c + p % 8)
@table(321632)
def code(k: Nat) -> Nat:
    return rev(key(k) % 2 ** 57, 0)
def size0(p: Nat, b: Nat) -> Nat:
    return b if p % 8 < 2 else size0(p // 8, b * TT(p % 8) // 1048576)
def seek(n: Nat, k: Nat, z: Nat) -> Nat:
    return k if n == 0 else seek(n // 2, k + n if k + n < 321632 and key(k + n) <= z else k, z)
def find(c: Nat) -> Nat:
    z = rev(c, 0) + 2 ** 58 * (c % 8)
    t = 0 if key(seek(1048576, 0, z)) == z else 1
    return 2 * (seek(1048576, 0, z + 2 ** 57 * t) - 32 * start(t, c % 8 - 2)) + t
def use0(x: Nat, s: Nat, c: Nat, u: Nat) -> Nat:
    a = ad(s, c % 8)
    z = mv(x, a)
    return 0 if c % 8 < 2 else (2 ** a if x == u else 2 ** opp(a) if z == u else 0) + use0(z, ns(s, c % 8), c // 8, u)
def low(u: Nat) -> Nat:
    return u // 4 % 4 if u % 16 != 0 else 4 + u // 16 % 4 if u % 64 != 0 else 8 + u // 64 if u != 0 else 15
@table(158 * 321632)
def use(i: Nat) -> Nat:
    return 15 if i < 321632 else low(use0(133152, 0, code(i % 321632), site(i // 321632)))
@table(8, 8)
def ty(s: Nat, d: Nat) -> Nat:
    return 4 * (d // 2 - 1) + (3 if d % 2 == 1 else 1 + ad(s, d) % 2)
def cl(x: Nat, s: Nat, d: Nat) -> Nat:
    l = loc(x)
    return (0 if l == 0 or d < 2 else 16 * l + ty(s, d)) % 4096
def blk(c: Nat, k: Nat) -> Nat:
    u = use(c // 16 * 321632 + k)
    return (1 if u // 4 <= c % 16 // 4 else 0) * (1 if u + c % 16 != c % 16 // 4 * 8 + 3 else 0)
@table(16 * 158, 321632 // 32)
def cnt(c: Nat, b: Nat) -> Nat:
    return sum(blk(c, 32 * b + j) for j in range(32))
def miss1(x: Nat, a: Nat, k: Nat) -> Nat:
    return sum(1 if ad(7 * s, a) <= d and blk(cl(x, 7 * s, d), k) == 0 else 0 for s in range(2) for d in range(8))
def miss(x: Nat, a: Nat, k: Nat) -> Nat:
    return 1 if loc(x) == 0 else miss1(x, a, k) + miss1(mv(x, a), opp(a), k)
def fac(x: Nat, s: Nat, p: Nat, d: Nat, b: Nat) -> Nat:
    return 1048576 if d < 2 else fac(x, s, p, d - 1, b) if loc(mv(x, ad(s, d))) == 0 or gone(x, s, p, d) != 0 else fac(x, s, p, d - 1, b) * 1048576 // (1048577 + TT(d) * hi(200, x, s, p, d + 1, mv(x, ad(s, d)), b) // 16777216)
def fwd1(f: Nat, p: Nat, d: Nat) -> Nat:
    z = mv(f // 8, ad(f % 8, d))
    return 0 if f == 0 or (p != 0 and f // 8 == 133152) or loc(z) == 0 or gone(f // 8, f % 8, p, d) != 0 else 8 * z + ns(f % 8, d)
def fwd(p: Nat) -> Nat:
    return 8 * 133152 if p % 8 < 2 else fwd1(fwd(p // 8), p // 8, p % 8)
def bud(p: Nat) -> Nat:
    return 4294967296 if p % 8 < 2 else bud(p // 8) * TT(p % 8) // 800000
@table(2097152)
def fw(p: Nat) -> Nat:
    return fwd(p) if rev(rev(p, 0), 0) == p else 0
@table(2097152)
def unmix(h: Nat) -> Nat:
    return h * 1296111 % 2097152
@table(2097152)
def facm(h: Nat) -> Nat:
    p = unmix(h)
    f = fw(p // 8)
    return 0 if fw(p) == 0 else fac(f // 8, f % 8, p // 8, p % 8, bud(p) // (1 + dist(loc(133152), loc(fw(p) // 8)) // 64))
def fac2(x: Nat, s: Nat, p: Nat, d: Nat, k: Nat) -> Nat:
    h = (8 * p + d) % 2097152 * 1976335 % 2097152
    return facm(h) if unmix(h) == 8 * p + d and fw(p) == 8 * x + s else fac(x, s, p, d, size0(code(k), 68719476736))
def wt(n: Nat, x: Nat, s: Nat, p: Nat, c: Nat, k: Nat) -> Nat:
    d = c % 8
    z = mv(x, ad(s, d))
    return 0 if n == 0 else (1099511627776 if c == 0 else 0) if x == 133152 else 0 if d < 2 or loc(z) == 0 or gone(x, s, p, d) != 0 or miss(x, ad(s, d), k) != 0 else wt(n - 1, z, ns(s, d), 8 * p + d, c // 8, k) * TT(d) // 1048576 * fac2(x, s, p, d, k) // 1048576
@table(321632)
def wk(k: Nat) -> Nat:
    d = code(k) % 8
    return 0 if miss(133152, ad(0, d), k) != 0 or loc(mv(133152, ad(0, d))) == 0 else wt(19, mv(133152, ad(0, d)), ns(0, d), d, code(k) // 8, k)
assert all(code(32 * (start(t, d) + b) + j) % 8 == d + 2 and find(code(32 * (start(t, d) + b) + j)) == 64 * b + 2 * j + t for d in range(5) for t in range(2) for b in range(size(t, d)) for j in range(32))
# ---------- the weight of the loops that avoid a word
def cla(n: Nat, x: Nat, s: Nat, p: Nat) -> Nat:
    y = bk(x, s, p % 8)
    t = ns(s, p % 8)
    return cl(y, t, p % 8) if n == 0 else cla(n - 1, y, t, p // 8)
def back(n: Nat, x: Nat, s: Nat, p: Nat) -> Nat:
    return 8 * x + s if n == 0 else back(n - 1, bk(x, s, p % 8), ns(s, p % 8), p // 8)
@table(16777216)
def ustep(f: Nat) -> Nat:
    return 2097152 * sum(8 ** d * mem(f // 64, f // 8 % 8, f % 8, 133152, mv(133152, d + 2), d + 2) for d in range(6 if 124000 < f // 64 and f // 64 < 142000 else 0)) + back(1, f // 64, f // 8 % 8, f % 8) % 2097152
def gmask(f: Nat, p: Nat, m: Nat) -> Nat:
    u = ustep(8 * f + p % 8)
    return m if p % 8 < 2 else gmask(u % 2097152, p // 8, m + u // 2097152)
@table(16777216)
def valid(p: Nat) -> Nat:
    return (1 if p == 0 else 0) if p % 8 < 2 else 0 if valid(p // 8) == 0 else 1 - gmask(1065216, p // 8, 0) // 8 ** (p % 8 - 2) % 8
def exact(t: Nat, p: Nat, d: Nat) -> Nat:
    c0 = cla(0, 133152, 0, p)
    c1 = cla(1, 133152, 0, p)
    c2 = cla(2, 133152, 0, p)
    c3 = cla(3, 133152, 0, p)
    c4 = cla(4, 133152, 0, p)
    c5 = cla(5, 133152, 0, p)
    c6 = cla(6, 133152, 0, p)
    c7 = cla(7, 133152, 0, p)
    o = start(t, d)
    def term(k: Nat) -> Nat:
        return wk(k) if blk(c0, k) == 0 and blk(c1, k) == 0 and blk(c2, k) + blk(c3, k) + blk(c4, k) + blk(c5, k) + (blk(c6, k) + blk(c7, k) if t == 0 else 0) == 0 else 0
    return 0 if valid(p) == 0 else sum(term(32 * (o + b) + j) for b in range(size(t, d)) for j in range(32))
def pc(i: Nat) -> Nat: ...
def pix(z: Nat) -> Nat: ...
def qc(i: Nat) -> Nat: ...
def qix(z: Nat) -> Nat: ...
def pcc(i: Nat) -> Nat:
    return pc(i) if i < 15070 else i - 15070
def qcc(i: Nat) -> Nat:
    return qc(i) if i < 187 else i - 187
@table(65536 * 158)
def pid(z: Nat) -> Nat:
    return pix(z) if pcc(pix(z)) == z else 15070 + z
@table(512)
def qid(z: Nat) -> Nat:
    return qix(z) if qcc(qix(z)) == z else 187 + z
def corr0(t: Nat, p: Nat, c: Nat, e: Nat, d: Nat) -> Nat:
    c0 = cla(0, 133152, 0, p)
    c1 = cla(1, 133152, 0, p)
    c2 = cla(2, 133152, 0, p)
    o = start(t, d)
    def term(k: Nat) -> Nat:
        return wk(k) if blk(c, k) != 0 and blk(c0, k) == 0 and blk(e, k) + (blk(c1, k) + blk(c2, k) if t == 0 else 0) == 0 else 0
    return sum(0 if cnt(c, o + b) == 0 else sum(term(32 * (o + b) + j) for j in range(32)) for b in range(size(t, d)))
@table(15070, 5, 8)
def corr1(i: Nat, d: Nat, p: Nat) -> Nat:
    return corr0(1, p, pcc(i) // 4096, pcc(i) % 4096, d)
@table(15070, 187, 5)
def corr(i: Nat, q: Nat, d: Nat) -> Nat:
    return corr0(0, qcc(q), pcc(i) // 4096, pcc(i) % 4096, d) + corr1(i, d, qcc(q) % 8)
@table(5, 262144)
def base1(d: Nat, p: Nat) -> Nat:
    return exact(1, p, d)
@table(16777216)
def tail(p: Nat) -> Nat:
    return back(8, 133152, 0, p) * 4096 + cla(7, 133152, 0, p)
def corr2(n: Nat, p: Nat, d: Nat) -> Nat:
    return corr1(pid(4096 * cla(n + 1, 133152, 0, p) + cla(n, 133152, 0, p)), d, p % 8)
@table(16777216, 5)
def base(p: Nat, d: Nat) -> Nat:
    return 0 if valid(p) == 0 else exact(0, p, d) + (base1(d, p % 262144) - corr2(5, p, d) - corr2(6, p, d))
def fr(b: Nat, d: Nat) -> Nat:
    c = b * TT(d) // 1073741824
    return 65536 * c // (1073741824 + c) % 4096
def pack(b0: Nat, b1: Nat, b2: Nat, b3: Nat, b4: Nat) -> Nat:
    return fr(b0, 2) + 4096 * (fr(b1, 3) + 4096 * (fr(b2, 4) + 4096 * (fr(b3, 5) + 4096 * fr(b4, 6))))
def cs(x: Nat, s: Nat, p: Nat, e: Nat, q: Nat, b0: Nat, b1: Nat, b2: Nat, b3: Nat, b4: Nat) -> Nat:
    y = bk(x, s, p % 8)
    t = ns(s, p % 8)
    c = cl(y, t, p % 8)
    i = pid(4096 * c + e)
    return pack(b0, b1, b2, b3, b4) if p % 8 < 2 else cs(y, t, p // 8, c, q, b0 - corr(i, q, 0), b1 - corr(i, q, 1), b2 - corr(i, q, 2), b3 - corr(i, q, 3), b4 - corr(i, q, 4))
def lo(p: Nat) -> Nat:
    q = p % 16777216
    f = tail(q)
    return cs(f // 4096 // 8, f // 4096 % 8, p // 16777216, f % 4096, qid(q % 512), base(q, 0), base(q, 1), base(q, 2), base(q, 3), base(q, 4))
# ---------- a suffix automaton and a vector on its states; the proof does not look at how they are made
def lim(o: Nat, x: Nat) -> Nat: ...
def cost(d: Nat) -> Nat: ...
def off(c: Nat) -> Nat: ...
def kid(c: Nat) -> Nat: ...
@table(2048)
def inc(h: Nat) -> Nat:
    s = h // 8 % 8
    k = h % 8 // 2 - 1
    return ns(s, h % 8) + (8 * 2 ** k if h // 64 // 2 ** k % 2 == 0 else 0) + (64 * k if h < 8 else 0) + 256 * dl(ad(s, h % 8)) + 67108864 * cost(k) - 1048576 - s
def live(a: Nat, d: Nat) -> Nat:
    b = a + inc(a % 256 * 8 + d)
    return 1 if b // 67108864 < lim(b // 64 % 4, b // 256 % 262144 * 8 + ad(a % 8, d)) else 0
def kids1(a: Nat, m: Nat, d: Nat, u: Nat) -> Nat:
    e = live(a, d) if m % 8 == 0 else 0
    return 4 * e if u % 2 == 0 else e + (2 * live(a, d + 1) if m // 8 % 8 == 0 else 0)
def kids(p: Nat, a: Nat) -> Nat:
    m = gmask(1065216, p, 0)
    return 34359738368 * m + (kids1(a, m, 2, a // 8) + 5 * kids1(a, m // 64, 4, a // 16) + 25 * kids1(a, m // 4096, 6, a // 32) if p < 144115188075855872 else 0)
def half(u: Nat, j: Nat) -> Nat:
    return u % 4294967296 * (1 - j) + u // 4294967296 * j
def after(l: Nat) -> Nat:
    return (l // 34359738368 + off(l % 128 * 8)) * 34359738368
def merge(u: Nat, o: Nat, c: Nat, m: Nat) -> Nat:
    a = off(c)
    b = off(c + 1)
    return (1 - m % 8) * (u % 4294967296 if a == 0 else o + a) + 4294967296 * (1 - m // 8 % 8) * (u // 4294967296 if b == 0 else o + b)
n0 = 1
o1 = 1
def aux0(j: Nat) -> Nat:
    return 133152 * 256 * 67108864
def wd0(j: Nat) -> Nat:
    return 0
def lk0(j: Nat) -> Nat:
    return 124 + j * 3 * 34359738368
def word0(i: Nat) -> Nat:
    return 0
def to0(i: Nat, h: Nat) -> Nat:
    return (h + 1) * 4294967297
n1 = lk0(n0) // 34359738368
o2 = o1 + n1
def par1(n: Nat, k: Nat, j: Nat) -> Nat:
    return k if n == 0 else par1(n // 2, k + n if k + n < n0 and lk0(k + n) // 34359738368 <= j else k, j)
@table(n1)
def aux1(j: Nat) -> Nat:
    k = par1(33554432, 0, j)
    l = lk0(k)
    a = aux0(k) // 67108864
    return k + 67108864 * (a + inc(a % 256 * 8 + kid(l % 128 * 8 + j - l // 34359738368)))
@table(n1)
def wd1(j: Nat) -> Nat:
    k = aux1(j) % 67108864
    l = lk0(k)
    return 8 * wd0(k) + kid(l % 128 * 8 + j - l // 34359738368)
@table(n1 + 1)
def fl1(j: Nat) -> Nat:
    return 0 if j == n1 else kids(wd1(j), aux1(j) // 67108864) + 0 * half(to0(lk0(aux1(j) % 67108864) // 128 % 268435456, wd1(j) % 8 // 2 - 1), wd1(j) % 2)
@table(n1 + 1)
def lk1(j: Nat) -> Nat:
    return fl1(j) % 34359738368 + (0 if j == 0 else after(lk1(j - 1)))
def word1(i: Nat) -> Nat:
    return word0(i) if i < o1 else wd1(i - o1)
@table(3 * n1)
def tr1(j: Nat) -> Nat:
    l = lk1(j // 3)
    return merge(to0(l // 128 % 268435456, j % 3), o2 + l // 34359738368 - 1, l % 128 * 8 + 2 * (j % 3) + 2, fl1(j // 3) // 34359738368 // 64 ** (j % 3))
def to1(i: Nat, h: Nat) -> Nat:
    return to0(i, h) if i < o1 else tr1(3 * (i - o1) + h)
# Left out here: 551 repetitive lines, which define par2, aux2, wd2, fl2, lk2, word2, tr2, to2, par3, aux3, wd3, fl3 and more.

NN = o21
@table(NN)
def pk(i: Nat) -> Nat:
    return lo(word20(i))
def st(v: Nat, w: Nat) -> Nat:
    return v * (65536 - w % 4096) // 65536 + 1
def val(w: Nat, f0: Nat, f1: Nat, f2: Nat, f3: Nat, f4: Nat, f5: Nat) -> Nat:
    return st(st(st(st(st(T2 * f5 + T2 * f4, w // 281474976710656) + T1 * f3, w // 68719476736) + T1 * f2, w // 16777216) + T0 * f1, w // 4096) + T0 * f0, w)
def lane(u: Nat, j: Nat) -> Nat:
    v = half(u, j // 2 % 2)
    return v % 65536 * (1 - j % 2) + v // 65536 * (j % 2)
def ph0(i: Nat) -> Nat:
    return 0 if i == 0 else 36000
def it1(i: Nat) -> Nat:
    a = to20(i, 0)
    b = to20(i, 1)
    c = to20(i, 2)
    return 0 if i == 0 else min(65535, val(pk(i), ph0(a % 4294967296), ph0(a // 4294967296), ph0(b % 4294967296), ph0(b // 4294967296), ph0(c % 4294967296), ph0(c // 4294967296)) // 1048576 + 1)
@table(NN // 4 + 1)
def vec1(k: Nat) -> Nat:
    return it1(min(4 * k, NN - 1)) + 65536 * (it1(min(4 * k + 1, NN - 1)) + 65536 * (it1(min(4 * k + 2, NN - 1)) + 65536 * it1(min(4 * k + 3, NN - 1))))
def ph1(i: Nat) -> Nat:
    return lane(vec1(i // 4), i)
# Left out here: 290 repetitive lines, which define it2, vec2, ph2, it3, vec3, ph3, it4, vec4, ph4, it5, vec5, ph5 and more.

def phi0(i: Nat) -> Nat:
    return min(ph22(i), min(ph23(i), min(ph24(i), min(ph25(i), min(ph26(i), min(ph27(i), min(ph28(i), min(ph29(i), ph30(i)))))))))
@table(NN // 4 + 1)
def vec(k: Nat) -> Nat:
    return phi0(4 * k) + 65536 * (phi0(4 * k + 1) + 65536 * (phi0(4 * k + 2) + 65536 * phi0(4 * k + 3)))
def phi(i: Nat) -> Nat:
    return lane(vec(i // 4), i) % 65536
def nxt(i: Nat, d: Nat) -> Nat:
    return half(to20(i, d // 2), d % 2)
def arm(p: Nat, d: Nat, j: Nat) -> Nat:
    return gone(133152, 0, p, d) if j == 0 else subw(0, 0, word20(j), 8 * p + d) if j < NN else 0
assert word20(0) == 0 and 0 < NN
assert all(i == 0 or val(pk(i), phi(nxt(i, 0)), phi(nxt(i, 1)), phi(nxt(i, 2)), phi(nxt(i, 3)), phi(nxt(i, 4)), phi(nxt(i, 5))) < 1048576 * phi(i) for i in range(NN))
assert all(word20(i) < 1152921504606846976 and all(arm(word20(i), d + 2, nxt(i, d)) != 0 for d in range(6)) for i in range(NN))
assert 0 < show(NN) * show(sum(ph30(i) for i in range(1000)) / sum(ph29(i) for i in range(1000)))
```

The certificate's arrays, by value or by size: tau3 = [152948, 227401, 299523]; loc: 262144; site: 158; lw: 56; lnext: 56 × 8; mir: 8 × 158; yrep: 158; psid: 35 × 158 × 8 × 56; expo: 4097; dist: 158 × 158; gap: 321632; start = [[0, 2844, 5344, 7581, 9188], [75, 2916, 5439, 7655, 9222]]; size = [[75, 72, 95, 74, 34], [2769, 2428, 2142, 1533, 829]]; qc: 187; qix: 512; off: 1024; kid: 1024; lim: 3 × 2097152; cost = [123, 98, 80]; pc: 15070; pix: 10354688.

The calls to `show` printed:

```text
[0.9999338042288090408591002 +/- 5.43e-20]
40273833.00000000000000000
```

## Proof for the lower bound

Comments that start with `-->` or `/->` are Lean's own output: what is new in the first goal and its hypotheses before the next tactic, apart from very long entries. In them, … is a subterm that hasn't changed since that goal or hypothesis was last shown.

```lean
section -- I.Base

/-! Finite ferromagnets: a configuration is its set of minus spins. Griffiths' inequalities. -/
noncomputable section
namespace Ising
open Finset
open scoped symmDiff
variable {V : Type*} [DecidableEq V] {f g w : Finset V → ℝ} {Λ : Finset V}

def sp (S : Finset V) (x : V) : ℝ := if x ∈ S then -1 else 1
lemma sp_pm (S : Finset V) (x : V) : sp S x = 1 ∨ sp S x = -1 := by unfold sp; split_ifs <;> simp
@[simp] lemma sp_sq (S : Finset V) (x : V) : sp S x * sp S x = 1 := by
  rcases sp_pm S x with h | h <;> simp [h]

def Chr (f : Finset V → ℝ) : Prop := (∀ S, f S = 1 ∨ f S = -1) ∧ ∀ S T, f (S ∆ T) = f S * f T
lemma chr_one : Chr fun _ : Finset V => 1 := by simp [Chr]
lemma chr_sp (x : V) : Chr fun S => sp S x :=
  ⟨fun S => sp_pm S x, fun S T => by by_cases a : x ∈ S <;> by_cases b : x ∈ T <;> simp [sp, mem_symmDiff, a, b]⟩
lemma Chr.mul (a : Chr f) (b : Chr g) : Chr fun S => f S * g S :=
  ⟨fun S => by rcases a.1 S with h | h <;> rcases b.1 S with k | k <;> simp [h, k],
   fun S T => by simp only [a.2, b.2]; /-> ⊢ f S * f T * (g S * g T) = f S * g S * (f T * g T) -/ ring⟩
lemma chr2 (x y : V) : Chr fun S => sp S x * sp S y := (chr_sp x).mul (chr_sp y)

lemma sum_flip {T : Finset V} (h : T ∈ Λ.powerset) (f : Finset V → ℝ) :
    ∑ S ∈ Λ.powerset, f (T ∆ S) = ∑ S ∈ Λ.powerset, f S := by
  have k : ∀ S ∈ Λ.powerset, T ∆ S ∈ Λ.powerset := fun S hS =>
    mem_powerset.2 (symmDiff_subset_union.trans (union_subset (mem_powerset.1 h) (mem_powerset.1 hS)))
  exact sum_nbij' (T ∆ ·) (T ∆ ·) k k (by simp) (by simp) (by simp)

inductive PD : (Finset V → ℝ) → Prop
  | chr {c : ℝ} {f : _} : 0 ≤ c → Chr f → PD fun S => c * f S
  | add {f g : _} : PD f → PD g → PD fun S => f S + g S
lemma PD.congr (a : PD f) (h : ∀ S, f S = g S) : PD g := funext h ▸ a
lemma pd_const {c : ℝ} (h : 0 ≤ c) : PD fun _ : Finset V => c := (PD.chr h chr_one).congr (by simp)
lemma Chr.pd (a : Chr f) : PD f := (PD.chr zero_le_one a).congr (by simp)
lemma PD.mul (a : PD f) (b : PD g) : PD fun S => f S * g S := by
  induction a with
  --> a✝¹ : PD f✝;  a✝ : PD g✝;  i : PD fun S => f✝ S * g S;  j : PD fun S => g✝ S * g S
  --> ⊢ PD fun S => (fun S => f✝ S + g✝ S) S * g S
  | add _ _ i j => exact (i.add j).congr fun S => by ring
  --> c✝ : ℝ;  h : 0 ≤ c✝;  a : Chr f✝  ⊢ PD fun S => (fun S => c✝ * f✝ S) S * g S
  | chr h a => induction b with
    --> a : Chr f✝¹;  a✝¹ : PD f✝;  a✝ : PD g✝;  i : PD fun S => (fun S => c✝ * f✝¹ S) S * f✝ S
    --> j : PD fun S => (fun S => c✝ * f✝¹ S) S * g✝ S
    --> ⊢ PD fun S => (fun S => c✝ * f✝¹ S) S * (fun S => f✝ S + g✝ S) S
    | add _ _ i j => exact (i.add j).congr fun S => by ring
    --> h : 0 ≤ c✝¹;  a : Chr f✝¹;  k : 0 ≤ c✝;  b : Chr f✝
    --> ⊢ PD fun S => (fun S => c✝¹ * f✝¹ S) S * (fun S => c✝ * f✝ S) S
    | chr k b => exact (PD.chr (mul_nonneg h k) (a.mul b)).congr fun S => by ring
lemma pd_prod {ι} (s : Finset ι) {f : ι → Finset V → ℝ} (h : ∀ i ∈ s, PD (f i)) :
    PD fun S => ∏ i ∈ s, f i S :=
  (prod_induction f PD (fun _ _ => PD.mul) (pd_const zero_le_one) h).congr (by simp)
lemma PD.sum (a : PD f) (Λ : Finset V) : 0 ≤ ∑ S ∈ Λ.powerset, f S := by
  induction a with
  --> a✝¹ : PD f✝;  a✝ : PD g✝;  i : 0 ≤ ∑ S ∈ Λ.powerset, f✝ S;  j : 0 ≤ ∑ S ∈ Λ.powerset, g✝ S
  --> ⊢ 0 ≤ ∑ S ∈ Λ.powerset, (fun S => f✝ S + g✝ S) S
  | add _ _ i j => rw [sum_add_distrib]; /-> ⊢ 0 ≤ ∑ x ∈ Λ.powerset, f✝ x + ∑ x ∈ Λ.powerset, g✝ x -/ exact add_nonneg i j
  | @chr c f h a =>
    --> c : ℝ;  h : 0 ≤ c;  a : Chr f  ⊢ 0 ≤ ∑ S ∈ Λ.powerset, (fun S => c * f S) S
    rw [← mul_sum]; refine mul_nonneg h ?_
    --> ⊢ 0 ≤ ∑ i ∈ Λ.powerset, f i
    by_cases k : ∃ T ∈ Λ.powerset, f T = -1
    --> k : ∃ T ∈ Λ.powerset, f T = -1
    · obtain ⟨T, k, e⟩ := k
      --> T : Finset V;  k : T ∈ Λ.powerset;  e : f T = -1
      have := sum_flip k f
      --> this : ∑ S ∈ Λ.powerset, f (T ∆ S) = ∑ S ∈ Λ.powerset, f S
      simp only [a.2, e, ← mul_sum] at this; /-> this : -1 * ∑ i ∈ Λ.powerset, f i = ∑ i ∈ Λ.powerset, f i -/ linarith
    --> k : ¬∃ T ∈ Λ.powerset, f T = -1
    · exact sum_nonneg fun S hS => by rw [(a.1 S).resolve_right fun e => k ⟨S, hS, e⟩]; /-> S : Finset V;  hS : S ∈ Λ.powerset  ⊢ 0 ≤ 1 -/ simp

structure Fer (w : Finset V → ℝ) : Prop where
  pos : ∀ S, 0 < w S
  pd : PD w
  dup : ∀ T, PD fun S => w S * w (S ∆ T)
lemma Chr.fer (a : Chr f) {t : ℝ} (h : 0 ≤ t) (k : t < 1) : Fer fun S => 1 + t * f S := by
  have p := (pd_const zero_le_one).add (PD.chr h a)
  --> p : PD fun S => 1 + t * f S
  refine ⟨fun S => by rcases a.1 S with e | e <;> rw [e] <;> linarith, p, fun T => ?_⟩
  --> T : Finset V  ⊢ PD fun S => (1 + t * f S) * (1 + t * f (S ∆ T))
  rcases a.1 T with e | e <;> simp only [a.2, e]
  --> e : f T = 1  ⊢ PD fun S => (1 + t * f S) * (1 + t * (f S * 1))
  · simpa using p.mul p
  --> e : f T = -1  ⊢ PD fun S => (1 + t * f S) * (1 + t * (f S * -1))
  · exact (pd_const (c := 1 - t ^ 2) (by nlinarith)).congr fun S => by
      --> S : Finset V  ⊢ 1 - t ^ 2 = (1 + t * f S) * (1 + t * (f S * -1))
      rcases a.1 S with e | e <;> rw [e] <;> ring
lemma fer_const {c : ℝ} (h : 0 < c) : Fer fun _ : Finset V => c :=
  ⟨fun _ => h, pd_const h.le, fun _ => pd_const (mul_self_nonneg c)⟩
lemma Fer.mul (a : Fer f) (b : Fer g) : Fer fun S => f S * g S :=
  ⟨fun S => mul_pos (a.pos S) (b.pos S), a.pd.mul b.pd, fun T => ((a.dup T).mul (b.dup T)).congr fun S => by ring⟩
lemma fer_prod {ι} (s : Finset ι) {f : ι → Finset V → ℝ} (h : ∀ i ∈ s, Fer (f i)) :
    Fer fun S => ∏ i ∈ s, f i S := by
  rw [← prod_fn]; /-> ⊢ Fer (∏ c ∈ s, f c) -/ exact prod_induction f Fer (fun _ _ => Fer.mul) (fer_const zero_lt_one) h
lemma Fer.sum (a : Fer w) (Λ : Finset V) : 0 < ∑ S ∈ Λ.powerset, w S :=
  sum_pos (fun S _ => a.pos S) (powerset_nonempty _)

def Ex (Λ : Finset V) (w f : Finset V → ℝ) : ℝ := (∑ S ∈ Λ.powerset, f S * w S) / ∑ S ∈ Λ.powerset, w S
lemma ex_add : Ex Λ w (fun S => f S + g S) = Ex Λ w f + Ex Λ w g := by simp [Ex, add_mul, sum_add_distrib, add_div]
lemma ex_sub : Ex Λ w (fun S => f S - g S) = Ex Λ w f - Ex Λ w g := by simp [Ex, sub_mul, sub_div]
lemma ex_mul (c : ℝ) : Ex Λ w (fun S => c * f S) = c * Ex Λ w f := by simp [Ex, mul_assoc, ← mul_sum, mul_div_assoc]
lemma ex_sum {ι} (s : Finset ι) (f : ι → Finset V → ℝ) : Ex Λ w (fun S => ∑ i ∈ s, f i S) = ∑ i ∈ s, Ex Λ w (f i) := by
  simp only [Ex, sum_mul, ← sum_div]; /-> ⊢ (∑ x ∈ Λ.powerset, ∑ i ∈ s, f i x * w x) / ∑ S ∈ Λ.powerset, w S = (∑ i ∈ s, ∑ S ∈ Λ.powerset, f i S * w S) / ∑ S ∈ Λ.powerset, w S -/ rw [sum_comm]
lemma Fer.const (a : Fer w) (c : ℝ) : Ex Λ w (fun _ => c) = c := by simp [Ex, ← mul_sum, (a.sum Λ).ne']
lemma ex_congr (h : ∀ S ⊆ Λ, f S = g S) : Ex Λ w f = Ex Λ w g := by
  unfold Ex; congr 1; /-> ⊢ ∑ S ∈ Λ.powerset, f S * w S = ∑ S ∈ Λ.powerset, g S * w S -/ exact sum_congr rfl fun S k => by rw [h S (mem_powerset.1 k)]
lemma Fer.mono (a : Fer w) (h : ∀ S, f S ≤ g S) : Ex Λ w f ≤ Ex Λ w g :=
  div_le_div_of_nonneg_right (sum_le_sum fun S _ => mul_le_mul_of_nonneg_right (h S) (a.pos S).le) (a.sum Λ).le
lemma Fer.le_one (a : Fer w) (h : Chr f) : Ex Λ w f ≤ 1 :=
  (a.mono fun S => by rcases h.1 S with e | e <;> simp [e]).trans (a.const 1).le
lemma Fer.gks1 (a : Fer w) (h : PD f) : 0 ≤ Ex Λ w f := div_nonneg ((h.mul a.pd).sum Λ) (a.sum Λ).le
lemma Fer.gks2' (a : Fer w) (h : Chr f) (k : Chr g) : Ex Λ w f * Ex Λ w g ≤ Ex Λ w fun S => f S * g S := by
  have z := a.sum Λ
  --> z : 0 < ∑ S ∈ Λ.powerset, w S
  have p : 0 ≤ ∑ S ∈ Λ.powerset, ∑ T ∈ Λ.powerset, (f S * g S * w S * w T - f S * w S * (g T * w T)) := by
    rw [sum_congr rfl fun S hS => (sum_flip hS _).symm, sum_comm]
    --> ⊢ 0 ≤ ∑ y ∈ Λ.powerset, ∑ x ∈ Λ.powerset, (f x * g x * w x * w (x ∆ y) - f x * w x * (g (x ∆ y) * w (x ∆ y)))
    refine sum_nonneg fun T _ => PD.sum ?_ _
    --> T : Finset V;  x✝ : T ∈ Λ.powerset
    --> ⊢ PD fun x => f x * g x * w x * w (x ∆ T) - f x * w x * (g (x ∆ T) * w (x ∆ T))
    exact ((PD.chr (c := 1 - g T) (by rcases k.1 T with e | e <;> simp [e]) (h.mul k)).mul (a.dup T)).congr
      fun S => by rw [k.2]; /-> S : Finset V  ⊢ (1 - g T) * (f S * g S) * (w S * w (S ∆ T)) = f S * g S * w S * w (S ∆ T) - f S * w S * (g S * g T * w (S ∆ T)) -/ ring
  simp only [sum_sub_distrib, ← mul_sum, ← sum_mul] at p
  --> p : 0 ≤ (∑ i ∈ Λ.powerset, f i * g i * w i) * ∑ i ∈ Λ.powerset, w i - (∑ i ∈ Λ.powerset, f i * w i) * ∑ i ∈ Λ.powerset, g i * w i
  unfold Ex; rw [div_mul_div_comm, div_le_div_iff₀ (by positivity) z]; /-> ⊢ ((∑ S ∈ Λ.powerset, f S * w S) * ∑ S ∈ Λ.powerset, g S * w S) * ∑ S ∈ Λ.powerset, w S ≤ (∑ S ∈ Λ.powerset, (fun S => f S * g S) S * w S) * ((∑ S ∈ Λ.powerset, w S) * ∑ S ∈ Λ.powerset, w S) -/ nlinarith
lemma gks_ext (H : ∀ g, Chr g → Ex Λ w f * Ex Λ w g ≤ Ex Λ w fun S => f S * g S) (k : PD g) :
    Ex Λ w g * Ex Λ w f ≤ Ex Λ w fun S => g S * f S := by
  induction k with
  --> a✝¹ : PD f✝;  a✝ : PD g✝;  i : Ex Λ w f✝ * Ex Λ w f ≤ Ex Λ w fun S => f✝ S * f S
  --> j : Ex Λ w g✝ * Ex Λ w f ≤ Ex Λ w fun S => g✝ S * f S
  --> ⊢ (Ex Λ w fun S => f✝ S + g✝ S) * Ex Λ w f ≤ Ex Λ w fun S => (fun S => f✝ S + g✝ S) S * f S
  | add _ _ i j => simp only [add_mul, ex_add]; /-> ⊢ Ex Λ w f✝ * Ex Λ w f + Ex Λ w g✝ * Ex Λ w f ≤ (Ex Λ w fun S => f✝ S * f S) + Ex Λ w fun S => g✝ S * f S -/ linarith
  --> c✝ : ℝ;  h : 0 ≤ c✝;  k : Chr f✝
  --> ⊢ (Ex Λ w fun S => c✝ * f✝ S) * Ex Λ w f ≤ Ex Λ w fun S => (fun S => c✝ * f✝ S) S * f S
  | chr h k => simp only [mul_assoc, ex_mul]; gcongr; /-> ⊢ Ex Λ w f✝ * Ex Λ w f ≤ Ex Λ w fun S => f✝ S * f S -/ simpa only [mul_comm] using H _ k
lemma Fer.gks2 (a : Fer w) (h : PD f) (k : PD g) : Ex Λ w f * Ex Λ w g ≤ Ex Λ w fun S => f S * g S :=
  gks_ext (fun _ i => gks_ext (fun _ j => a.gks2' i j) k) h
lemma Fer.tilt (a : Fer w) : Ex Λ (fun S => g S * w S) f = Ex Λ w (fun S => f S * g S) / Ex Λ w g := by
  simp only [Ex, mul_assoc, div_div_div_cancel_right₀ (a.sum Λ).ne']
lemma Fer.le_tilt (a : Fer w) (h : PD f) (k : PD g) (p : 0 < ∑ S ∈ Λ.powerset, g S * w S) :
    Ex Λ w f ≤ Ex Λ (fun S => g S * w S) f := by
  rw [a.tilt]; /-> ⊢ Ex Λ w f ≤ (Ex Λ w fun S => f S * g S) / Ex Λ w g -/ exact (le_div_iff₀ (div_pos p (a.sum Λ))).2 (a.gks2 h k)
lemma Fer.le_mul (a : Fer w) (h : PD f) (k : Fer g) : Ex Λ w f ≤ Ex Λ (fun S => g S * w S) f :=
  a.le_tilt h k.pd ((k.mul a).sum Λ)
lemma Fer.le_sub (a : Fer w) (h : PD f) {B : Finset V} (k : B ⊆ Λ) : Ex Λ w f ≤ Ex B w f := by
  have e (F : Finset V → ℝ) : ∑ S ∈ Λ.powerset, (∏ x ∈ Λ \ B, (1 / 2 + 1 / 2 * sp S x)) * F S = ∑ S ∈ B.powerset, F S := by
    rw [← sum_subset (powerset_mono.2 k)]
    --> ⊢ ∑ x ∈ B.powerset, (∏ x_1 ∈ Λ \ B, (1 / 2 + 1 / 2 * sp x x_1)) * F x = ∑ S ∈ B.powerset, F S
    · refine sum_congr rfl fun S hS => ?_
      --> S : Finset V;  hS : S ∈ B.powerset  ⊢ (∏ x ∈ Λ \ B, (1 / 2 + 1 / 2 * sp S x)) * F S = F S
      rw [prod_eq_one, one_mul]; intro x hx; rw [sp, if_neg (by grind)]; /-> x : V;  hx : x ∈ Λ \ B  ⊢ 1 / 2 + 1 / 2 * 1 = 1 -/ norm_num
    --> ⊢ ∀ x ∈ Λ.powerset, x ∉ B.powerset → (∏ x_1 ∈ Λ \ B, (1 / 2 + 1 / 2 * sp x x_1)) * F x = 0
    · intro S i j
      --> S : Finset V;  i : S ∈ Λ.powerset;  j : S ∉ B.powerset
      --> ⊢ (∏ x ∈ Λ \ B, (1 / 2 + 1 / 2 * sp S x)) * F S = 0
      obtain ⟨x, u, v⟩ := not_subset.1 (mt mem_powerset.2 j)
      --> x : V;  u : x ∈ S;  v : x ∉ B
      rw [prod_eq_zero (i := x) (by grind) (by simp [sp, u]), zero_mul]
  refine (a.le_tilt h (pd_prod (Λ \ B) fun x _ => (pd_const (c := 1 / 2) (by simp)).add
    (PD.chr (c := 1 / 2) (by simp) (chr_sp x))) (by rw [e]; exact a.sum B)).trans_eq ?_
  --> ⊢ Ex Λ (fun S => (∏ i ∈ Λ \ B, (1 / 2 + 1 / 2 * sp S i)) * w S) f = Ex B w f
  simp only [Ex, mul_left_comm (f _), e]

section Graph
variable {B : Type*} (u v : B → V)
def Wt (τ : B → ℝ) (E : Finset B) (S : Finset V) : ℝ := ∏ b ∈ E, (1 + τ b * (sp S (u b) * sp S (v b)))
lemma fer_wt {τ : B → ℝ} (h : ∀ b, 0 ≤ τ b ∧ τ b < 1) (E : Finset B) : Fer (Wt u v τ E) :=
  fer_prod _ fun b _ => (chr2 _ _).fer (h b).1 (h b).2
lemma wt_mono {τ ρ : B → ℝ} (h : ∀ b, 0 ≤ τ b ∧ τ b ≤ ρ b ∧ ρ b < 1) (E : Finset B) (k : PD f) :
    Ex Λ (Wt u v τ E) f ≤ Ex Λ (Wt u v ρ E) f := by
  have : ∀ b, ∃ g, Fer g ∧ ∀ S, g S * (1 + τ b * (sp S (u b) * sp S (v b))) = 1 + ρ b * (sp S (u b) * sp S (v b)) := by
    intro b
    --> b : B
    obtain ⟨i, j, k⟩ := h b
    --> i : 0 ≤ τ b;  j : τ b ≤ ρ b;  k : ρ b < 1
    have p : 0 < 1 - τ b * ρ b := by nlinarith
    have q : 0 < 1 - τ b ^ 2 := by nlinarith
    refine ⟨_, (fer_const (div_pos p q)).mul ((chr2 (u b) (v b)).fer (div_nonneg (sub_nonneg.2 j) p.le)
      ((div_lt_one p).2 (by nlinarith))), fun S => ?_⟩
    --> S : Finset V
    --> ⊢ (1 - τ b * ρ b) / (1 - τ b ^ 2) * (1 + (ρ b - τ b) / (1 - τ b * ρ b) * (sp S (u b) * sp S (v b))) * … = 1 + ρ b * (sp S (u b) * sp S (v b))
    rcases (chr2 (u b) (v b)).1 S with e | e <;> simp only at e <;> rw [e] <;> field_simp <;> ring
  choose g a e using this
  --> g : B → Finset V → ℝ;  a : ∀ (b : B), Fer (g b)
  --> e : ∀ (b : B) (S : Finset V), g b S * (1 + τ b * (sp S (u b) * sp S (v b))) = 1 + ρ b * (sp S (u b) * sp S (v b))
  refine ((fer_wt u v (fun b => by grind) E).le_mul k (fer_prod E fun b _ => a b)).trans_eq ?_
  --> ⊢ Ex Λ (fun S => (∏ i ∈ E, g i S) * Wt u v τ E S) f = Ex Λ (Wt u v ρ E) f
  unfold Wt; /-> ⊢ Ex Λ (fun S => (∏ i ∈ E, g i S) * ∏ b ∈ E, (1 + τ b * (sp S (u b) * sp S (v b)))) f = Ex Λ (fun S => ∏ b ∈ E, (1 + ρ b * (sp S (u b) * sp S (v b)))) f -/ simp only [← prod_mul_distrib, e]
end Graph

abbrev Edge (R : Type) := (Fin 3 → R) × Fin 3
def dst {R} [CommRing R] (b : Edge R) : Fin 3 → R := b.1 + Pi.single b.2 1
open Problem
def tau (β : ℝ) (i : Fin 3) : ℝ := 1 - 2 / (Real.exp (2 * β * coupling i) + 1)
lemma tau_lt (β i) : tau β i < 1 := sub_lt_self _ (by positivity)
lemma tau_mono {a b : ℝ} (h : a ≤ b) (i) : tau a i ≤ tau b i := by
  have : 0 ≤ coupling i := by fin_cases i <;> norm_num [coupling]
  unfold tau; /-> ⊢ 1 - 2 / (Real.exp (2 * a * coupling i) + 1) ≤ 1 - 2 / (Real.exp (2 * b * coupling i) + 1) -/ gcongr
lemma tau_nonneg {a : ℝ} (h : 0 ≤ a) (i) : 0 ≤ tau a i := le_trans (by norm_num [tau]) (tau_mono h i)
lemma ex_scale {c : ℝ} (h : c ≠ 0) : Ex Λ (fun S => c * w S) f = Ex Λ w f := by
  simp only [Ex, mul_left_comm _ c, ← mul_sum, mul_div_mul_left _ _ h]
def WB (τ : Edge ℤ → ℝ) (n : ℕ) := Wt Prod.fst dst τ (Problem.box (n + 1) ×ˢ univ)
lemma mag_eq (β n) : magnetisation β n = Ex (Problem.box n) (WB (fun b => tau β b.2) n) fun S => sp S 0 := by
  rw [← ex_scale (c := ∏ b ∈ Problem.box (n + 1) ×ˢ univ, Real.cosh (β * coupling b.2))
    (prod_pos fun _ _ => Real.cosh_pos _).ne']
  --> ⊢ magnetisation β n = Ex (Problem.box n) (fun S => (∏ b ∈ Problem.box (n + 1) ×ˢ univ, Real.cosh (β * coupling b.2)) * WB (fun b => tau β b.2) n S) fun S => sp S 0
  show Ex _ (weight β n) (fun S => sp S 0) = _
  --> ⊢ (Ex (Problem.box n) (weight β n) fun S => sp S 0) = …
  congr 1; ext S
  --> S : Finset Site
  --> ⊢ weight β n S = (∏ b ∈ Problem.box (n + 1) ×ˢ univ, Real.cosh (β * coupling b.2)) * WB (fun b => tau β b.2) n S
  simp only [WB, Wt, ← prod_mul_distrib, prod_product, weight, mul_sum, Real.exp_sum]
  --> ⊢ ∏ x ∈ Problem.box (n + 1), ∏ x_1, Real.exp (β * (coupling x_1 * spin S x * spin S (x + Pi.single x_1 1))) = ∏ x ∈ Problem.box (n + 1), ∏ x_1, Real.cosh (β * coupling x_1) * (1 + tau β x_1 * (sp S x * sp S (dst (x, x_1))))
  refine prod_congr rfl fun x _ => prod_congr rfl fun i _ => ?_
  --> x : Site;  x✝¹ : x ∈ Problem.box (n + 1);  i : Fin 3;  x✝ : i ∈ univ
  --> ⊢ Real.exp (β * (coupling i * spin S x * spin S (x + Pi.single i 1))) = Real.cosh (β * coupling i) * (1 + tau β i * (sp S x * sp S (dst (x, i))))
  simp only [spin, sp, dst, tau, two_mul, add_mul, Real.exp_add, Real.cosh_eq]
  --> ⊢ Real.exp (β * ((coupling i * if x ∈ S then -1 else 1) * if x + Pi.single i 1 ∈ S then -1 else 1)) = (Real.exp (β * coupling i) + Real.exp (-(β * coupling i))) / 2 * (1 + (1 - 2 / (Real.exp (β * coupling i) * Real.exp (β * coupling i) + 1)) * ((if x ∈ S then -1 else 1) * if x + Pi.single i 1 ∈ S then -1 else 1))
  by_cases a : x ∈ S <;> by_cases b : x + Pi.single i 1 ∈ S <;> simp [a, b, Real.exp_neg] <;> field_simp <;> ring
lemma mem_box {n : ℕ} {x : Site} : x ∈ Problem.box n ↔ ∀ i, -(n : ℤ) ≤ x i ∧ x i ≤ n := by simp [Problem.box]

def Dep (D : Finset V) (f : Finset V → ℝ) : Prop := ∀ S T, (∀ x ∈ D, sp S x = sp T x) → f S = f T
lemma Dep.mul (a : Dep Λ f) (b : Dep Λ g) : Dep Λ fun S => f S * g S := fun S T h => by simp only [a S T h, b S T h]
lemma dep_split [Fintype V] (a : Dep Λ f) (b : Dep Λᶜ g) :
    ∑ S, f S * g S = (∑ S, f S) * (∑ S, g S) / 2 ^ Fintype.card V := by
  let e (p : Finset V × Finset V) := (p.1 ∩ Λ ∪ p.2 \ Λ, p.2 ∩ Λ ∪ p.1 \ Λ)
  have i : Function.Involutive e := fun p => by ext <;> simp only [e] <;> grind
  rw [sum_mul_sum, ← Fintype.sum_prod_type', Fintype.sum_bijective e i.bijective _ (fun p => f p.1 * g p.1)]
  --> ⊢ ∑ S, f S * g S = (∑ x, f x.1 * g x.1) / 2 ^ Fintype.card V
  · simp [Fintype.sum_prod_type, ← mul_sum]
  --> ⊢ ∀ (x : Finset V × Finset V), f x.1 * g x.2 = f (e x).1 * g (e x).1
  · intro p
    --> p : Finset V × Finset V  ⊢ f p.1 * g p.2 = f (e p).1 * g (e p).1
    rw [a p.1 (e p).1 fun x h => by simp [sp, e, h], b p.2 (e p).1 fun x h => by simp [sp, e, mem_compl.1 h]]
end Ising

end
end

section -- I.Cav

/-! The infinite-volume correlations with a set `R` of bonds removed, and the few facts about them that the
lower bound uses. A bond is named by twice its midpoint, and a direction by a number from 2 to 7. -/
noncomputable section
namespace Ising
open Finset Filter Problem Topology
open scoped symmDiff
attribute [local irreducible] Problem.box

def dir (a : ℕ) : Site := fun i => if a = 2 * i + 2 then 1 else if a = 2 * i + 3 then -1 else 0
def ed (x : Site) (a : ℕ) : Site := x + x + dir a
structure Cav (t : ℕ → ℝ) (G : Set Site → Site → Site → ℝ) (V : Set Site → Site → ℝ) (Y : Set Site) : Prop where
  mem : ∀ R x, V R x ∈ Set.Icc 0 1
  anti : ∀ {R S} x, R ⊆ S → V S x ≤ V R x
  step : ∀ R x, ∀ a < 8, 2 ≤ a → ed x a ∉ R → V R x * (1 + t (a / 2 - 1) * G (insert (ed x a) R) x (x + dir a)) =
    V (insert (ed x a) R) x + t (a / 2 - 1) * V (insert (ed x a) R) (x + dir a)
  zero : ∀ R, ∀ x ∉ Y, (∀ a < 8, 2 ≤ a → ed x a ∈ R) → V R x = 0
structure Model (t : ℕ → ℝ) where
  G : Set Site → Site → Site → ℝ
  M : Set Site → Site → ℝ
  g : ∀ y, Cav t G (G · · y) {y}
  m : Cav t G M ∅
  self : ∀ R x, G R x x = 1
  symm : ∀ R x y, G R x y = G R y x

lemma Model.map {t u : ℕ → ℝ} (X : Model t) (o : Site) (L : Site → Site) (π : ℕ → ℕ) (i : L.Involutive)
    (l : ∀ x y, L (x + y) = L x + L y)
    (h : ∀ a < 8, 2 ≤ a → π a < 8 ∧ 2 ≤ π a ∧ π (π a) = a ∧ dir (π a) = L (dir a) ∧ t (π a / 2 - 1) = u (a / 2 - 1)) :
    ∃ Y : Model u, ∀ R x, Y.M R x = X.M ((o + o + L ·) '' R) (o + L x) := by
  have e (x a) (p : a < 8) (q : 2 ≤ a) : o + o + L (ed x a) = ed (o + L x) (π a) := by simp only [ed, l, h a p q]; /-> ⊢ o + o + (L x + L x + L (dir a)) = o + L x + (o + L x) + L (dir a) -/ ring
  have j (o : Site) : (o + L ·).Injective := (add_right_injective o).comp i.injective
  have k {V Y Z} (c : Cav t X.G V Y) (z : ∀ x, o + L x ∈ Y → x ∈ Z) :
      Cav u (fun R x y => X.G ((o + o + L ·) '' R) (o + L x) (o + L y)) (fun R x => V ((o + o + L ·) '' R) (o + L x)) Z := by
    refine ⟨fun _ _ => c.mem _ _, fun _ s => c.anti _ (Set.image_mono s), fun R x a p q r => ?_,
      fun R x n r => c.zero _ _ (mt (z x) n) fun a p q => ?_⟩ <;> obtain ⟨p', q', v, w, s⟩ := h a p q
    --> R : Set Site;  x : Site;  a : ℕ;  p : a < 8;  q : 2 ≤ a;  r : ed x a ∉ R;  p' : π a < 8;  q' : 2 ≤ π a
    --> v : π (π a) = a;  w : dir (π a) = L (dir a);  s : t (π a / 2 - 1) = u (a / 2 - 1)
    --> ⊢ … * (1 + u (a / 2 - 1) * X.G ((fun x => o + o + L x) '' insert (ed x a) R) (o + L x) (o + L (x + dir a))) = V ((fun x => o + o + L x) '' insert (ed x a) R) (o + L x) + u (a / 2 - 1) * V ((fun x => o + o + L x) '' insert (ed x a) R) (o + L (x + dir a))
    · simpa only [Set.image_insert_eq, e x a p q, w, s, l, add_assoc o (L x)] using
        c.step ((o + o + L ·) '' R) (o + L x) _ p' q' (e x a p q ▸ mt (j _).mem_set_image.1 r)
    --> R : Set Site;  x : Site;  n : x ∉ Z;  r : ∀ a < 8, 2 ≤ a → ed x a ∈ R;  a : ℕ;  p : a < 8;  q : 2 ≤ a
    --> p' : π a < 8;  q' : 2 ≤ π a;  v : π (π a) = a;  w : dir (π a) = L (dir a)
    --> s : t (π a / 2 - 1) = u (a / 2 - 1)  ⊢ ed (o + L x) a ∈ (fun x => o + o + L x) '' R
    · exact ⟨_, r _ p' q', by simp only [e x _ p' q', v]⟩
  exact ⟨⟨_, _, fun y => k (X.g (o + L y)) fun x e => j o e, k X.m fun _ => id, fun _ _ => X.self _ _, fun _ _ _ => X.symm ..⟩, fun _ _ => rfl⟩

lemma dir_pos (i : Fin 3) : dir (2 * i + 2) = Pi.single i 1 := by revert i; /-> ⊢ ∀ (i : Fin 3), dir (2 * ↑i + 2) = Pi.single i 1 -/ decide
lemma dir_neg (i : Fin 3) : dir (2 * i + 3) = -Pi.single i 1 := by revert i; /-> ⊢ ∀ (i : Fin 3), dir (2 * ↑i + 3) = -Pi.single i 1 -/ decide
def mid (b : Edge ℤ) : Site := b.1 + dst b
lemma mid_inj : mid.Injective := by
  rintro ⟨x, i⟩ ⟨y, j⟩ h
  --> x : Fin 3 → ℤ;  i : Fin 3;  y : Fin 3 → ℤ;  j : Fin 3;  h : mid (x, i) = mid (y, j)
  --> ⊢ (x, i) = (y, j)
  obtain rfl : i = j := by by_contra e; have := congrFun h i; simp [mid, dst, e] at this; /-> e : ¬i = j;  this : x i + (x i + 1) = y i + y i  ⊢ False -/ omega
  --> ⊢ (x, i) = (y, i)
  congr; ext k; have := congrFun h k; simp [mid, dst] at this; /-> k : Fin 3;  this : x k + (x k + Pi.single i 1 k) = y k + (y k + Pi.single i 1 k)  ⊢ x k = y k -/ omega
lemma ed_mid (x : Site) {a} (p : a < 8) (q : 2 ≤ a) : ∃ b, mid b = ed x a ∧ b.2 = a / 2 - 1 ∧
    ∀ S, sp S b.1 * sp S (dst b) = sp S x * sp S (x + dir a) := by
  obtain ⟨i, rfl | rfl⟩ : ∃ i : Fin 3, a = 2 * i + 2 ∨ a = 2 * i + 3 := by revert a; /-> ⊢ ∀ {a : ℕ}, a < 8 → 2 ≤ a → ∃ i, a = 2 * ↑i + 2 ∨ a = 2 * ↑i + 3 -/ decide
  --> ⊢ ∃ b, mid b = ed x (2 * ↑i + 2) ∧ ↑b.2 = (2 * ↑i + 2) / 2 - 1 ∧ ∀ (S : Finset (Fin 3 → ℤ)), sp S b.1 * sp S (dst b) = sp S x * sp S (x + dir (2 * ↑i + 2))
  · exact ⟨(x, i), by simp [mid, ed, dst, dir_pos, add_assoc]⟩
  --> ⊢ ∃ b, mid b = ed x (2 * ↑i + 3) ∧ ↑b.2 = (2 * ↑i + 3) / 2 - 1 ∧ ∀ (S : Finset (Fin 3 → ℤ)), sp S b.1 * sp S (dst b) = sp S x * sp S (x + dir (2 * ↑i + 3))
  · refine ⟨(x + -Pi.single i 1, i), ?_, by simp; omega, ?_⟩ <;> simp only [mid, ed, dst, dir_neg]
    --> ⊢ x + -Pi.single i 1 + (x + -Pi.single i 1 + Pi.single i 1) = x + x + -Pi.single i 1
    ring; /-> ⊢ ∀ (S : Finset (Fin 3 → ℤ)), sp S (x + -Pi.single i 1) * sp S (x + -Pi.single i 1 + Pi.single i 1) = sp S x * sp S (x + -Pi.single i 1) -/ simp [mul_comm]

section
open Classical in
def WR (t : ℕ → ℝ) (R : Set Site) (n : ℕ) : Finset Site → ℝ :=
  Wt (B := Edge ℤ) Prod.fst dst (fun b => t b.2) ((Problem.box (n + 1) ×ˢ univ).filter (mid · ∉ R))
def XL (t : ℕ → ℝ) (R : Set Site) (f : Finset Site → ℝ) : ℝ :=
  limUnder (hyperfilter ℕ) fun n => Ex (Problem.box n) (WR t R n) f
variable {t : ℕ → ℝ} (h : ∀ i : Fin 3, 0 ≤ t i ∧ t i < 1) {f : Finset Site → ℝ}
lemma ev_box (x : Site) : ∀ᶠ n in hyperfilter ℕ, x ∈ Problem.box n ∧ x ∈ Problem.box (n + 1) := by
  refine Nat.hyperfilter_le_atTop ((eventually_all.2 fun i => eventually_ge_atTop (x i).natAbs).mono fun n k => ?_)
  --> n : ℕ;  k : ∀ (i : Fin 3), (x i).natAbs ≤ n
  simp only [mem_box, ← forall_and]; intro i; have := k i; /-> i : Fin 3;  this : (x i).natAbs ≤ n  ⊢ (-↑n ≤ x i ∧ x i ≤ ↑n) ∧ -↑(n + 1) ≤ x i ∧ x i ≤ ↑(n + 1) -/ omega
include h
lemma fer_wr (R n) : Fer (WR t R n) := by rw [WR]; /-> ⊢ Fer (Wt Prod.fst dst (fun b => t ↑b.2) ({x ∈ Problem.box (n + 1) ×ˢ univ | mid x ∉ R})) -/ exact fer_wt _ _ (fun _ => h _) _
lemma xl_lim (R) (c : Chr f) :
    XL t R f ∈ Set.Icc 0 1 ∧ Tendsto (fun n => Ex (Problem.box n) (WR t R n) f) (hyperfilter ℕ) (𝓝 (XL t R f)) := by
  obtain ⟨a, i, j⟩ := (isCompact_Icc (a := 0) (b := 1)).ultrafilter_le_nhds'
    ((hyperfilter ℕ).map fun n => Ex (Problem.box n) (WR t R n) f)
    (Ultrafilter.mem_map.2 (univ_mem' fun n => ⟨(fer_wr h R n).gks1 c.pd, (fer_wr h R n).le_one c⟩))
  --> a : ℝ;  i : a ∈ Set.Icc 0 1
  --> j : ↑(Ultrafilter.map (fun n => Ex (Problem.box n) (WR t R n) f) (hyperfilter ℕ)) ≤ 𝓝 a
  rw [XL, Tendsto.limUnder_eq j]; /-> ⊢ a ∈ Set.Icc 0 1 ∧ Tendsto (fun n => Ex (Problem.box n) (WR t R n) f) (↑(hyperfilter ℕ)) (𝓝 a) -/ exact ⟨i, j⟩
lemma xl_cav (c : Chr f) (Y : Set Site) (y : ∀ x ∉ Y, f {x} = 1) :
    Cav t (fun R x y => XL t R fun S => sp S x * sp S y) (fun R x => XL t R fun S => sp S x * f S) Y := by
  have L (R x) := xl_lim h R ((chr_sp x).mul c)
  --> L : ∀ (R : Set Site) (x : Site), (XL t R fun S => sp S x * f S) ∈ Set.Icc 0 1 ∧ Tendsto (fun n => Ex (Problem.box n) (WR t R n) fun S => sp S x * f S) (↑(hyperfilter ℕ)) (𝓝 (XL t R fun S => sp S x * f S))
  refine ⟨fun R x => (L R x).1, fun {R S} x s => le_of_tendsto_of_tendsto' (L S x).2 (L R x).2 fun n => ?_,
    fun R x a p q r => ?_, fun R x n r => tendsto_nhds_unique_of_eventuallyEq (L R x).2 tendsto_const_nhds ?_⟩
  --> R S : Set Site;  x : Site;  s : R ⊆ S;  n : ℕ
  --> ⊢ (Ex (Problem.box n) (WR t S n) fun S => sp S x * f S) ≤ Ex (Problem.box n) (WR t R n) fun S => sp S x * f S
  · have {E F : Finset (Edge ℤ)} (s : E ⊆ F) {Λ g} (c : PD g) :
        Ex Λ (Wt Prod.fst dst (fun b => t b.2) E) g ≤ Ex Λ (Wt Prod.fst dst (fun b => t b.2) F) g := by
      have w := fer_wt (B := Edge ℤ) Prod.fst dst fun b => h b.2
      --> w : ∀ (E : Finset (Edge ℤ)), Fer (Wt Prod.fst dst (fun b => t ↑b.2) E)
      refine ((w E).le_mul c (w (F \ E))).trans_eq ?_
      --> ⊢ Ex Λ (fun S => Wt Prod.fst dst (fun b => t ↑b.2) (F \ E) S * Wt Prod.fst dst (fun b => t ↑b.2) E S) g = …
      unfold Wt; /-> ⊢ Ex Λ (fun S => (∏ b ∈ F \ E, (1 + (fun b => t ↑b.2) b * (sp S b.1 * sp S (dst b)))) * ∏ b ∈ E, (1 + (fun b => t ↑b.2) b * (sp S b.1 * sp S (dst b)))) g = Ex Λ (fun S => ∏ b ∈ F, (1 + (fun b => t ↑b.2) b * (sp S b.1 * sp S (dst b)))) g -/ simp only [prod_sdiff s]
    rw [WR, WR]; /-> ⊢ (Ex (Problem.box n) (Wt Prod.fst dst (fun b => t ↑b.2) ({x ∈ Problem.box (n + 1) ×ˢ univ | mid x ∉ S})) fun S => sp S x * f S) ≤ Ex (Problem.box n) (Wt Prod.fst dst (fun b => t ↑b.2) ({x ∈ Problem.box (n + 1) ×ˢ univ | mid x ∉ R})) fun S => sp S x * f S -/ exact this (by intro b; simp only [Finset.mem_filter]; tauto) ((chr_sp x).mul c).pd
  --> R : Set Site;  x : Site;  a : ℕ;  p : a < 8;  q : 2 ≤ a;  r : ed x a ∉ R
  --> ⊢ (XL t R fun S => sp S x * f S) * (1 + t (a / 2 - 1) * XL t (insert (ed x a) R) fun S => sp S x * sp S (x + dir a)) = (XL t (insert (ed x a) R) fun S => sp S x * f S) + t (a / 2 - 1) * XL t (insert (ed x a) R) fun S => sp S (x + dir a) * f S
  · refine tendsto_nhds_unique_of_eventuallyEq ((L R x).2.mul (((xl_lim h _ (chr2 _ _)).2.const_mul _).const_add _))
      ((L _ _).2.add ((L _ _).2.const_mul _)) ?_
    --> ⊢ (fun x_1 => (Ex (Problem.box x_1) (WR t R x_1) fun S => sp S x * f S) * (1 + t (a / 2 - 1) * Ex (Problem.box x_1) (WR t (insert (ed x a) R) x_1) fun S => sp S x * sp S (x + dir a))) =ᶠ[↑(hyperfilter ℕ)] fun x_1 => (Ex (Problem.box x_1) (WR t (insert (ed x a) R) x_1) fun S => sp S x * f S) + t (a / 2 - 1) * Ex (Problem.box x_1) (WR t (insert (ed x a) R) x_1) fun S => sp S (x + dir a) * f S
    obtain ⟨b, i, j, k⟩ := ed_mid x p q
    --> b : Edge ℤ;  i : mid b = ed x a;  j : ↑b.2 = a / 2 - 1
    --> k : ∀ (S : Finset (Fin 3 → ℤ)), sp S b.1 * sp S (dst b) = sp S x * sp S (x + dir a)
    filter_upwards [ev_box b.1] with n m
    --> n : ℕ;  m : b.1 ∈ Problem.box n ∧ b.1 ∈ Problem.box (n + 1)
    --> ⊢ (Ex (Problem.box n) (WR t R n) fun S => sp S x * f S) * (1 + t (a / 2 - 1) * Ex (Problem.box n) (WR t (insert (ed x a) R) n) fun S => sp S x * sp S (x + dir a)) = (Ex (Problem.box n) (WR t (insert (ed x a) R) n) fun S => sp S x * f S) + t (a / 2 - 1) * Ex (Problem.box n) (WR t (insert (ed x a) R) n) fun S => sp S (x + dir a) * f S
    have w := fer_wr h (insert (ed x a) R) n
    --> w : Fer (WR t (insert (ed x a) R) n)
    have e : WR t R n = fun S => (1 + t b.2 * (sp S b.1 * sp S (dst b))) * WR t (insert (ed x a) R) n S := by
      ext S; simp only [WR, Wt]
      --> S : Finset Site
      --> ⊢ ∏ x ∈ Problem.box (n + 1) ×ˢ univ with mid x ∉ R, (1 + t ↑x.2 * (sp S x.1 * sp S (dst x))) = … * ∏ x ∈ Problem.box (n + 1) ×ˢ univ with mid x ∉ insert (ed x a) R, (1 + t ↑x.2 * (sp S x.1 * sp S (dst x)))
      rw [← mul_prod_erase (a := b) _ _ (by simp [m, i, r])]; congr 2; ext c
      --> c : Edge ℤ
      --> ⊢ c ∈ {x ∈ Problem.box (n + 1) ×ˢ univ | mid x ∉ R}.erase b ↔ c ∈ {x_1 ∈ Problem.box (n + 1) ×ˢ univ | mid x_1 ∉ insert (ed x a) R}
      simp [← i, mid_inj.eq_iff]; /-> ⊢ ¬c = b ∧ c.1 ∈ Problem.box (n + 1) ∧ mid c ∉ R ↔ c.1 ∈ Problem.box (n + 1) ∧ ¬c = b ∧ mid c ∉ R -/ tauto
    have z := mul_nonneg (h b.2).1 (w.gks1 (Λ := Problem.box n) (chr2 x (x + dir a)).pd)
    --> z : 0 ≤ t ↑b.2 * Ex (Problem.box n) (WR t (insert (ed x a) R) n) fun S => sp S x * sp S (x + dir a)
    rw [e, w.tilt, ex_add, ex_mul, w.const, ← j]; simp only [k]
    --> ⊢ (Ex (Problem.box n) (WR t (insert (ed x a) R) n) fun S => sp S x * f S * (1 + t ↑b.2 * (sp S x * sp S (x + dir a)))) / (1 + t ↑b.2 * …) * (1 + t ↑b.2 * Ex (Problem.box n) (WR t (insert (ed x a) R) n) fun S => sp S x * sp S (x + dir a)) = … + t ↑b.2 * …
    rw [div_mul_cancel₀ _ (by linarith), ← ex_mul, ← ex_add]
    --> ⊢ … = Ex (Problem.box n) (WR t (insert (ed x a) R) n) fun S => sp S x * f S + t ↑b.2 * (sp S (x + dir a) * f S)
    exact ex_congr fun S _ => by linear_combination t b.2 * f S * sp S (x + dir a) * sp_sq S x
  --> R : Set Site;  x : Site;  n : x ∉ Y;  r : ∀ a < 8, 2 ≤ a → ed x a ∈ R
  --> ⊢ (fun n => Ex (Problem.box n) (WR t R n) fun S => sp S x * f S) =ᶠ[↑(hyperfilter ℕ)] fun x => 0
  · filter_upwards [ev_box x] with k m
    --> k : ℕ;  m : x ∈ Problem.box k ∧ x ∈ Problem.box (k + 1)
    --> ⊢ (Ex (Problem.box k) (WR t R k) fun S => sp S x * f S) = 0
    have e (S) : WR t R k ({x} ∆ S) = WR t R k S := by
      simp only [WR, Wt]; refine prod_congr rfl fun b i => ?_
      --> b : Edge ℤ;  i : b ∈ {x ∈ Problem.box (k + 1) ×ˢ univ | mid x ∉ R}
      --> ⊢ 1 + t ↑b.2 * (sp ({x} ∆ S) b.1 * sp ({x} ∆ S) (dst b)) = 1 + t ↑b.2 * (sp S b.1 * sp S (dst b))
      simp only [Finset.mem_filter] at i
      --> i : b ∈ Problem.box (k + 1) ×ˢ univ ∧ mid b ∉ R
      have u : b.1 ≠ x := fun e => i.2 (by convert r (2 * b.2 + 2) (by omega) (by omega); rw [ed, dir_pos, mid, dst, e]; /-> e : b.1 = x  ⊢ x + (x + Pi.single b.2 1) = x + x + Pi.single b.2 1 -/ ring)
      have v : dst b ≠ x := fun e => i.2 (by convert r (2 * b.2 + 3) (by omega) (by omega); rw [ed, dir_neg, mid, ← e, dst]; /-> e : dst b = x  ⊢ b.1 + (b.1 + Pi.single b.2 1) = b.1 + Pi.single b.2 1 + (b.1 + Pi.single b.2 1) + -Pi.single b.2 1 -/ ring)
      simp [sp, mem_symmDiff, u, v]
    have := sum_flip (T := {x}) (Λ := Problem.box k) (by simp [m]) fun S => sp S x * f S * WR t R k S
    --> this : ∑ S ∈ (Problem.box k).powerset, sp ({x} ∆ S) x * f ({x} ∆ S) * WR t R k ({x} ∆ S) = ∑ S ∈ (Problem.box k).powerset, sp S x * f S * WR t R k S
    simp only [e, c.2, (chr_sp x).2, y x n, show sp {x} x = -1 by simp [sp], one_mul, neg_mul, sum_neg_distrib] at this
    --> this : -∑ x_1 ∈ (Problem.box k).powerset, sp x_1 x * f x_1 * WR t R k x_1 = …
    rw [Ex, neg_eq_self.1 this, zero_div]
end

theorem lower_of {t : ℕ → ℝ} {β : ℝ} (b : β ∈ Set.Icc 0 1) (k : ∀ i : Fin 3, tau β i ≤ t i ∧ t i < 1)
    (H : ∀ X : Model t, X.M ∅ 0 ≤ 0) : Lower β := by
  have h (i : Fin 3) : 0 ≤ t i ∧ t i < 1 := ⟨(tau_nonneg b.1 i).trans (k i).1, (k i).2⟩
  refine le_csInf (Set.insert_nonempty _ _) ?_
  --> ⊢ ∀ b ∈ insert 1 {β | 0 ≤ β ∧ Ordered β}, β ≤ b
  rintro a (rfl | ⟨p, c, q, r⟩)
  --> ⊢ β ≤ 1
  exact b.2
  --> a : ℝ;  p : 0 ≤ a;  c : ℝ;  q : 0 < c;  r : ∀ (n : ℕ), c ≤ magnetisation a n  ⊢ β ≤ a
  refine le_of_not_ge fun l => q.not_ge (le_trans ?_ (H ⟨_, _, fun y => xl_cav h (chr_sp y) _ fun x e => ?_,
    xl_cav h chr_one _ fun _ _ => rfl, fun R x => ?_, by simp [mul_comm]⟩))
  rotate_left
  --> l : a ≤ β;  y x : Site;  e : x ∉ {y}  ⊢ sp {x} y = 1
  · exact if_neg fun k => e (mem_singleton.1 k).symm
  --> l : a ≤ β;  R : Set Site;  x : Site  ⊢ (XL t R fun S => sp S x * sp S x) = 1
  · simp only [XL, sp_sq, (fer_wr h _ _).const]; /-> ⊢ ((↑(hyperfilter ℕ)).limUnder fun n => 1) = 1 -/ exact tendsto_const_nhds.limUnder_eq
  --> l : a ≤ β
  --> ⊢ c ≤ { G := fun R x y => XL t R fun S => sp S x * sp S y, M := fun R x => XL t R fun S => sp S x * 1, g := ⋯, m := ⋯, self := ⋯, symm := ⋯ }.M ∅ 0
  simp only [mul_one]
  --> ⊢ c ≤ XL t ∅ fun S => sp S 0
  refine ge_of_tendsto' (xl_lim h ∅ (chr_sp 0)).2 fun n => (r n).trans ?_
  --> n : ℕ  ⊢ magnetisation a n ≤ Ex (Problem.box n) (WR t ∅ n) fun S => sp S 0
  rw [mag_eq, WB, WR]; simp only [Set.notMem_empty, not_false_iff, filter_true]
  --> ⊢ (Ex (Problem.box n) (Wt Prod.fst dst (fun b => tau a b.2) (Problem.box (n + 1) ×ˢ univ)) fun S => sp S 0) ≤ Ex (Problem.box n) (Wt Prod.fst dst (fun b => t ↑b.2) (Problem.box (n + 1) ×ˢ univ)) fun S => sp S 0
  exact wt_mono (B := Edge ℤ) Prod.fst dst (fun b => ⟨tau_nonneg p _, (tau_mono l _).trans (k _).1, (k _).2⟩) _ (chr_sp 0).pd

lemma contract {ι : Type} (P : ι → Prop) (f φ : ι → ℝ) (B a : ℝ) (p : 0 ≤ a) (h : ∀ i, P i → f i ≤ B ∧ 1 ≤ φ i ∧ φ i ≤ B)
    (H : ∀ l ≥ a, (∀ i, P i → f i ≤ l * φ i) → ∀ i, P i → f i ≤ l * (φ i - 1)) (i) (q : P i) : f i ≤ a * φ i := by
  have z (i) (q : P i) : 0 < φ i := by linarith [(h i q).2.1]
  have b : 0 < B := (z i q).trans_le (h i q).2.2
  obtain ⟨l, u, v⟩ := Real.exists_isLUB (s := (fun i => f i / φ i) '' {i | P i}) ⟨_, i, q, rfl⟩
    ⟨B, Set.forall_mem_image.2 fun i q => (div_le_iff₀ (z i q)).2 (by nlinarith [(h i q).1, (h i q).2.1])⟩
  --> l : ℝ;  u : l ∈ upperBounds ((fun i => f i / φ i) '' {i | P i})
  --> v : l ∈ lowerBounds (upperBounds ((fun i => f i / φ i) '' {i | P i}))
  have k (i) (q : P i) : f i ≤ l * φ i := (div_le_iff₀ (z i q)).1 (u ⟨i, q, rfl⟩)
  refine (k i q).trans (mul_le_mul_of_nonneg_right (le_of_not_gt fun c => ?_) (z i q).le)
  --> c : a < l  ⊢ False
  have d : 0 < l / B := div_pos (by linarith) b
  have : l ≤ l - l / B := v (Set.forall_mem_image.2 fun i q => (div_le_iff₀ (z i q)).2 (by
    --> q✝ : P i✝;  q : i ∈ {i | P i}  ⊢ f i ≤ (l - l / B) * φ i
    nlinarith [H l c.le k i q, (h i q).2.2, div_mul_cancel₀ l b.ne']))
  linarith
end Ising

end
end

section -- I.Geo


/-! The bonds that a word removes, and the meaning of the geometric functions of the program. -/
noncomputable section
namespace Ising
open Problem Numerics

def sg (s : ℕ) : Site := fun i => if s / 2 ^ i.1 % 2 = 0 then 1 else -1
lemma frames : ∀ s < 8, ∀ d < 8, 2 ≤ d → ad s d < 8 ∧ 2 ≤ ad s d ∧ ns s d < 8 ∧ ad s (ad s d) = d ∧ ns (ns s d) d = s ∧
    ad s d / 2 = d / 2 := by decide +kernel
lemma dir_ad : ∀ s < 8, ∀ d < 8, 2 ≤ d → dir (ad s d) = sg s * dir d := by decide +kernel
lemma ad_xor : ∀ r < 8, ∀ s < 8, ∀ d < 8, 2 ≤ d → ad (r ^^^ s) d = ad r (ad s d) ∧ ad (r ^^^ s) (ad r d) = ad s d ∧
    ns (r ^^^ s) d = r ^^^ ns s d := by intro r h; /-> r : ℕ;  h : r < 8 -/ interval_cases r <;> decide +kernel
@[simp] lemma ad_zero (d) : ad 0 d = d := by simp [ad]
variable {s t d a b p q : ℕ}
lemma opp_mem (i : a < 8) (j : 2 ≤ a) : opp a < 8 ∧ 2 ≤ opp a := by unfold opp; /-> ⊢ a + 1 - 2 * (a % 2) < 8 ∧ 2 ≤ a + 1 - 2 * (a % 2) -/ omega
lemma ed_eq {x y : Site} (i : a < 8) (j : 2 ≤ a) (k : b < 8) (l : 2 ≤ b) :
    ed x a = ed y b ↔ x = y ∧ b = a ∨ x + dir a = y ∧ b = opp a := by
  simp only [ed, funext_iff, Fin.forall_fin_succ, Pi.add_apply]
  interval_cases a <;> interval_cases b <;> simp [dir, opp] <;> omega

def Fan (x : Site) (s d : ℕ) : Set Site := {m | ∃ a < 8, 2 ≤ a ∧ ad s a < d ∧ m = ed x a}
def Rm (x : Site) (s p : ℕ) : Set Site := if p % 8 < 2 then ∅ else
  Fan (x - dir (ad (ns s (p % 8)) (p % 8))) (ns s (p % 8)) (p % 8 + 1) ∪
    Rm (x - dir (ad (ns s (p % 8)) (p % 8))) (ns s (p % 8)) (p / 8)
def AA (R : Set Site) (x : Site) (s p d : ℕ) := R ∪ (Fan x s d ∪ Rm x s p)
section
variable {x : Site} {R : Set Site}
lemma aa_two (h : s < 8) : AA R x s p 2 = R ∪ Rm x s p := by
  rw [AA, Set.eq_empty_of_forall_notMem (s := Fan x s 2) fun _ ⟨a, i, j, k, _⟩ => (frames s h a i j).2.1.not_gt k]; /-> ⊢ R ∪ (∅ ∪ Rm x s p) = R ∪ Rm x s p -/ simp
lemma aa_succ (h : s < 8) (i : d < 8) (j : 2 ≤ d) : AA R x s p (d + 1) = insert (ed x (ad s d)) (AA R x s p d) := by
  rw [AA, AA, ← Set.union_insert, ← Set.insert_union]; congr 2; ext m
  --> m : Site  ⊢ m ∈ Fan x s (d + 1) ↔ m ∈ insert (ed x (ad s d)) (Fan x s d)
  have f := frames s h
  --> f : ∀ d < 8, 2 ≤ d → ad s d < 8 ∧ 2 ≤ ad s d ∧ ns s d < 8 ∧ ad s (ad s d) = d ∧ ns (ns s d) d = s ∧ ad s d / 2 = d / 2
  refine ⟨fun ⟨a, u, v, w, e⟩ => ?_, ?_⟩
  --> x✝ : m ∈ Fan x s (d + 1);  a : ℕ;  u : a < 8;  v : 2 ≤ a;  w : ad s a < d + 1;  e : m = ed x a
  --> ⊢ m ∈ insert (ed x (ad s d)) (Fan x s d)
  · exact (Nat.lt_succ_iff_lt_or_eq.1 w).symm.imp (fun k => by simp [← k, f a u v, e]) fun k => ⟨a, u, v, k, e⟩
  --> ⊢ m ∈ insert (ed x (ad s d)) (Fan x s d) → m ∈ Fan x s (d + 1)
  · rintro (e | ⟨a, u, v, w, e⟩)
    --> e : m = ed x (ad s d)
    exacts [⟨ad s d, by simp [f d i j, e]⟩, ⟨a, u, v, by omega, e⟩]
lemma aa_fwd (h : s < 8) (i : d < 8) (j : 2 ≤ d) : AA R (x + dir (ad s d)) (ns s d) (8 * p + d) 2 = AA R x s p (d + 1) := by
  have f := frames s h d i j
  --> f : ad s d < 8 ∧ 2 ≤ ad s d ∧ ns s d < 8 ∧ ad s (ad s d) = d ∧ ns (ns s d) d = s ∧ ad s d / 2 = d / 2
  rw [aa_two f.2.2.1, Rm, show (8 * p + d) % 8 = d by omega, show (8 * p + d) / 8 = p by omega, if_neg j.not_gt]
  --> ⊢ R ∪ (Fan (x + dir (ad s d) - dir (ad (ns (ns s d) d) d)) (ns (ns s d) d) (d + 1) ∪ Rm (x + dir (ad s d) - dir (ad (ns (ns s d) d) d)) (ns (ns s d) d) p) = AA R x s p (d + 1)
  simp [f, AA]
lemma aa_mem (h : s < 8) (i : d < 8) (j : 2 ≤ d) : ed x (ad s d) ∈ AA R x s p d ↔ ed x (ad s d) ∈ R ∨ ed x (ad s d) ∈ Rm x s p := by
  have f := frames s h d i j
  --> f : ad s d < 8 ∧ 2 ≤ ad s d ∧ ns s d < 8 ∧ ad s (ad s d) = d ∧ ns (ns s d) d = s ∧ ad s d / 2 = d / 2
  refine or_congr_right (or_iff_right fun ⟨a, u, v, w, e⟩ => ?_)
  --> x✝ : ed x (ad s d) ∈ Fan x s d;  a : ℕ;  u : a < 8;  v : 2 ≤ a;  w : ad s a < d
  --> e : ed x (ad s d) = ed x a  ⊢ False
  have : ∀ a < 8, 2 ≤ a → ∀ b < 8, dir b = dir a → a = b := by decide +kernel
  simp [this a u v _ f.1 (add_left_cancel e), f] at w
lemma rm_sub (h : s < 8) (k : t < 8) (e : subw s t q p ≠ 0) : Rm x s q ⊆ Rm x t p := by
  fun_induction Rm x s q generalizing t p with
  --> h✝ : p✝ % 8 < 2;  h : s✝ < 8;  e : subw s✝ t p✝ p ≠ 0  ⊢ ∅ ⊆ Rm x✝ t p
  | case1 => simp
  | case2 x s q c I =>
    --> c : ¬q % 8 < 2
    --> I : ∀ {t p : ℕ}, ns s (q % 8) < 8 → t < 8 → subw (ns s (q % 8)) t (q / 8) p ≠ 0 → Rm (x - dir (ad (ns s (q % 8)) (q % 8))) (ns s (q % 8)) (q / 8) ⊆ Rm (x - dir (ad (ns s (q % 8)) (q % 8))) t p
    --> ⊢ Fan (x - dir (ad (ns s (q % 8)) (q % 8))) (ns s (q % 8)) (q % 8 + 1) ∪ Rm (x - dir (ad (ns s (q % 8)) (q % 8))) (ns s (q % 8)) (q / 8) ⊆ Rm x t p
    rw [subw] at e; simp only [if_neg c, sub1, ite_ne_left_iff, ← ne_eq, ite_ne_right_iff, Finset.sum_eq_zero_iff] at e
    --> e : ((2 ≤ p % 8 ∧ ad (ns s (q % 8)) (q % 8) = ad (ns t (p % 8)) (p % 8) ∧ ∀ i ∈ Finset.range 8, (if ad (ns s (q % 8)) i ≤ q % 8 ∧ p % 8 < ad (ns t (p % 8)) i then 1 else 0) = 0) ∧ 1 ≠ 0) ∧ 0 ≠ subw (ns s (q % 8)) (ns t (p % 8)) (q / 8) (p / 8)
    obtain ⟨⟨⟨u, v, w⟩, -⟩, e⟩ := e
    --> e : 0 ≠ subw (ns s (q % 8)) (ns t (p % 8)) (q / 8) (p / 8);  u : 2 ≤ p % 8
    --> v : ad (ns s (q % 8)) (q % 8) = ad (ns t (p % 8)) (p % 8)
    --> w : ∀ i ∈ Finset.range 8, (if ad (ns s (q % 8)) i ≤ q % 8 ∧ p % 8 < ad (ns t (p % 8)) i then 1 else 0) = 0
    rw [Rm.eq_1 x, if_neg u.not_gt, ← v]
    --> ⊢ … ⊆ Fan (x - dir (ad (ns s (q % 8)) (q % 8))) (ns t (p % 8)) (p % 8 + 1) ∪ Rm (x - dir (ad (ns s (q % 8)) (q % 8))) (ns t (p % 8)) (p / 8)
    refine Set.union_subset_union (fun m ⟨a, i, j, k, l⟩ => ⟨a, i, j, ?_, l⟩)
      (I (frames s h _ (by omega) (by omega)).2.2.1 (frames t k _ (by omega) u).2.2.1 e.symm)
    --> m : Site;  x✝ : m ∈ Fan (x - dir (ad (ns s (q % 8)) (q % 8))) (ns s (q % 8)) (q % 8 + 1);  a : ℕ
    --> i : a < 8;  j : 2 ≤ a;  k : ad (ns s (q % 8)) a < q % 8 + 1
    --> l : m = ed (x - dir (ad (ns s (q % 8)) (q % 8))) a  ⊢ ad (ns t (p % 8)) a < p % 8 + 1
    have := w a (by simpa); simp at this; /-> this : ad (ns s (q % 8)) a ≤ q % 8 → ad (ns t (p % 8)) a ≤ p % 8 -/ omega
lemma mod_pow (p n : ℕ) : p % 8 ^ (n + 1) % 8 = p % 8 ∧ p % 8 ^ (n + 1) / 8 = p / 8 % 8 ^ n := by
  simp [pow_succ', Nat.mod_mul_right_div_self]
lemma rm_mod (n) : Rm x s (p % 8 ^ n) ⊆ Rm x s p := by
  induction n generalizing x s p with
  --> ⊢ Rm x s (p % 8 ^ 0) ⊆ Rm x s p
  | zero => rw [Rm]; /-> ⊢ (if p % 8 ^ 0 % 8 < 2 then ∅ else Fan (x - dir (ad (ns s (p % 8 ^ 0 % 8)) (p % 8 ^ 0 % 8))) (ns s (p % 8 ^ 0 % 8)) (p % 8 ^ 0 % 8 + 1) ∪ Rm (x - dir (ad (ns s (p % 8 ^ 0 % 8)) (p % 8 ^ 0 % 8))) (ns s (p % 8 ^ 0 % 8)) (p % 8 ^ 0 / 8)) ⊆ Rm x s p -/ simp [Nat.mod_one]
  --> I : ∀ {s p : ℕ} {x : Site}, Rm x s (p % 8 ^ n) ⊆ Rm x s p  ⊢ Rm x s (p % 8 ^ (n + 1)) ⊆ Rm x s p
  | succ n I => rw [Rm, Rm.eq_1 x]; simp only [mod_pow]; split_ifs; rfl; /-> h✝ : ¬p % 8 < 2  ⊢ Fan (x - dir (ad (ns s (p % 8)) (p % 8))) (ns s (p % 8)) (p % 8 + 1) ∪ Rm (x - dir (ad (ns s (p % 8)) (p % 8))) (ns s (p % 8)) (p / 8 % 8 ^ n) ⊆ Fan (x - dir (ad (ns s (p % 8)) (p % 8))) (ns s (p % 8)) (p % 8 + 1) ∪ Rm (x - dir (ad (ns s (p % 8)) (p % 8))) (ns s (p % 8)) (p / 8) -/ exact Set.union_subset_union_right _ I
lemma rm_map (o : Site) (k : t < 8) (h : s < 8) : ∀ m ∈ Rm x s p, o + o + sg t * m ∈ Rm (o + sg t * x) (t ^^^ s) p := by
  fun_induction Rm x s p with
  --> h✝ : p✝ % 8 < 2;  h : s✝ < 8  ⊢ ∀ m ∈ ∅, o + o + sg t * m ∈ Rm (o + sg t * x✝) (t ^^^ s✝) p✝
  | case1 => simp
  | case2 x s p c I =>
    --> c : ¬p % 8 < 2
    --> I : ns s (p % 8) < 8 → ∀ m ∈ Rm (x - dir (ad (ns s (p % 8)) (p % 8))) (ns s (p % 8)) (p / 8), o + o + sg t * m ∈ Rm (o + sg t * (x - dir (ad (ns s (p % 8)) (p % 8)))) (t ^^^ ns s (p % 8)) (p / 8)
    --> ⊢ ∀ m ∈ Fan (x - dir (ad (ns s (p % 8)) (p % 8))) (ns s (p % 8)) (p % 8 + 1) ∪ Rm (x - dir (ad (ns s (p % 8)) (p % 8))) (ns s (p % 8)) (p / 8), …
    have f := frames s h (p % 8) (by omega) (by omega)
    --> f : ad s (p % 8) < 8 ∧ 2 ≤ ad s (p % 8) ∧ ns s (p % 8) < 8 ∧ ad s (ad s (p % 8)) = p % 8 ∧ ns (ns s (p % 8)) (p % 8) = s ∧ ad s (p % 8) / 2 = p % 8 / 2
    have g := frames _ f.2.2.1 (p % 8) (by omega) (by omega)
    --> g : ad (ns s (p % 8)) (p % 8) < 8 ∧ 2 ≤ ad (ns s (p % 8)) (p % 8) ∧ ns (ns s (p % 8)) (p % 8) < 8 ∧ ad (ns s (p % 8)) (ad (ns s (p % 8)) (p % 8)) = p % 8 ∧ ns (ns (ns s (p % 8)) (p % 8)) (p % 8) = ns s (p % 8) ∧ ad (ns s (p % 8)) (p % 8) / 2 = p % 8 / 2
    rw [Rm.eq_1 (o + _), if_neg c, (ad_xor t k s h _ (by omega) (by omega)).2.2,
      (ad_xor t k _ f.2.2.1 _ (by omega) (by omega)).1, dir_ad t k _ g.1 g.2.1, add_sub_assoc, ← mul_sub]
    --> ⊢ ∀ m ∈ …, o + o + sg t * m ∈ Fan (o + sg t * (x - dir (ad (ns s (p % 8)) (p % 8)))) (t ^^^ ns s (p % 8)) (p % 8 + 1) ∪ Rm (o + sg t * (x - dir (ad (ns s (p % 8)) (p % 8)))) (t ^^^ ns s (p % 8)) (p / 8)
    refine fun m => Or.imp (fun ⟨a, i, j, l, e⟩ => ⟨ad t a, ?_⟩) (I f.2.2.1 m)
    --> m : Site;  x✝ : m ∈ Fan (x - dir (ad (ns s (p % 8)) (p % 8))) (ns s (p % 8)) (p % 8 + 1);  a : ℕ
    --> i : a < 8;  j : 2 ≤ a;  l : ad (ns s (p % 8)) a < p % 8 + 1
    --> e : m = ed (x - dir (ad (ns s (p % 8)) (p % 8))) a
    --> ⊢ ad t a < 8 ∧ 2 ≤ ad t a ∧ ad (t ^^^ ns s (p % 8)) (ad t a) < p % 8 + 1 ∧ o + o + sg t * m = ed … (ad t a)
    simp [frames t k a i j, ad_xor t k _ f.2.2.1 a i j, l, e, ed, dir_ad t k a i j]; /-> ⊢ o + o + sg t * (x - dir (ad (ns s (p % 8)) (p % 8)) + … + dir a) = o + sg t * (x - dir (ad (ns s (p % 8)) (p % 8))) + (o + sg t * (x - dir (ad (ns s (p % 8)) (p % 8)))) + sg t * dir a -/ ring
variable {τ : ℕ → ℝ} {G : Set Site → Site → Site → ℝ} {V : Set Site → Site → ℝ} {Y : Set Site}
lemma Cav.last (c : Cav τ G V Y) (h : s < 8) (k : 8 ≤ d) (n : x ∉ Y) : V (AA R x s p d) x = 0 :=
  c.zero _ x n fun a i j => .inr (.inl ⟨a, i, j, (frames s h a i j).1.trans_le k, rfl⟩)
lemma Cav.next (c : Cav τ G V Y) (h : s < 8) (i : d < 8) (j : 2 ≤ d) (n : ed x (ad s d) ∉ AA R x s p d) :
    V (AA R x s p d) x * (1 + τ (d / 2 - 1) * G (AA R x s p (d + 1)) x (x + dir (ad s d))) =
    V (AA R x s p (d + 1)) x + τ (d / 2 - 1) * V (AA R x s p (d + 1)) (x + dir (ad s d)) := by
  have f := frames s h d i j
  --> f : ad s d < 8 ∧ 2 ≤ ad s d ∧ ns s d < 8 ∧ ad s (ad s d) = d ∧ ns (ns s d) d = s ∧ ad s d / 2 = d / 2
  simpa only [f, aa_succ h i j] using c.step _ x _ f.1 f.2.1 n
end

def cd (x : ℕ) : Site := ![x % 64 - 32, x / 64 % 64 - 32, x / 4096 - 32]
@[simp] lemma cd_zero : cd 133152 = 0 := by decide
variable {x y : ℕ}
lemma cd_inj : cd x = cd y ↔ x = y := by simp [cd]; /-> ⊢ ↑x % 64 = ↑y % 64 ∧ ↑x / 64 % 64 = ↑y / 64 % 64 ∧ ↑x / 4096 = ↑y / 4096 ↔ x = y -/ omega
def Inn (n x : ℕ) := n ≤ x % 64 ∧ x % 64 + n < 64 ∧ n ≤ x / 64 % 64 ∧ x / 64 % 64 + n < 64 ∧ n ≤ x / 4096 ∧ x / 4096 + n < 64
lemma Inn.mv {n} (h : Inn (n + 1) x) (i : a < 8) (j : 2 ≤ a) : Inn n (mv x a) ∧ cd (mv x a) = cd x + dir a := by
  have e : Numerics.mv x a = x + dl a - 4096 := by rw [Numerics.mv]; /-> ⊢ x + dl a - (4096 + 0 * a) = x + dl a - 4096 -/ omega
  generalize Numerics.mv x a = y at *
  --> y : ℕ;  e : y = x + dl a - 4096  ⊢ Inn n y ∧ cd y = cd x + dir a
  simp only [Inn, funext_iff, Fin.forall_fin_succ] at *
  --> h : n + 1 ≤ x % 64 ∧ x % 64 + (n + 1) < 64 ∧ n + 1 ≤ x / 64 % 64 ∧ x / 64 % 64 + (n + 1) < 64 ∧ n + 1 ≤ x / 4096 ∧ x / 4096 + (n + 1) < 64
  --> ⊢ (n ≤ y % 64 ∧ y % 64 + n < 64 ∧ n ≤ y / 64 % 64 ∧ y / 64 % 64 + n < 64 ∧ n ≤ y / 4096 ∧ y / 4096 + n < 64) ∧ cd y 0 = (cd x + dir a) 0 ∧ cd y (Fin.succ 0) = (cd x + dir a) (Fin.succ 0) ∧ cd y (Fin.succ 0).succ = (cd x + dir a) (Fin.succ 0).succ ∧ ∀ (i : Fin 0), cd y i.succ.succ.succ = (cd x + dir a) i.succ.succ.succ
  replace e : y + 4096 = x + dl a := by omega
  interval_cases a <;> simp [dl] at e <;> simp [cd, dir, -Matrix.cons_add] <;> omega
def Fit (x s p : ℕ) := s < 8 ∧ ∃ n, p < 8 ^ n ∧ Inn n x
lemma Fit.bk (h : Fit x s p) (c : ¬ p % 8 < 2) :
    Fit (bk x s (p % 8)) (ns s (p % 8)) (p / 8) ∧ Rm (cd x) s p =
    Fan (cd (bk x s (p % 8))) (ns s (p % 8)) (p % 8 + 1) ∪ Rm (cd (bk x s (p % 8))) (ns s (p % 8)) (p / 8) := by
  obtain ⟨h, _ | n, u, v⟩ := h
  --> h : s < 8;  u : p < 8 ^ 0;  v : Inn 0 x
  omega
  --> h : s < 8;  n : ℕ;  u : p < 8 ^ (n + 1);  v : Inn (n + 1) x
  have f := (frames s h (p % 8) (by omega) (by omega)).2.2.1
  --> f : ns s (p % 8) < 8
  obtain ⟨i, j, -⟩ := frames _ f (p % 8) (by omega) (by omega)
  --> i : ad (ns s (p % 8)) (p % 8) < 8;  j : 2 ≤ ad (ns s (p % 8)) (p % 8)
  have o := opp_mem i j
  --> o : opp (ad (ns s (p % 8)) (p % 8)) < 8 ∧ 2 ≤ opp (ad (ns s (p % 8)) (p % 8))
  have w := v.mv o.1 o.2
  --> w : Inn n (mv x (opp (ad (ns s (p % 8)) (p % 8)))) ∧ cd (mv x (opp (ad (ns s (p % 8)) (p % 8)))) = cd x + dir (opp (ad (ns s (p % 8)) (p % 8)))
  rw [(by decide +kernel : ∀ a < 8, 2 ≤ a → dir (opp a) = -dir a) _ i j, Numerics.mv, zero_mul] at w
  --> w : Inn n (x + dl (opp (ad (ns s (p % 8)) (p % 8))) - (4096 + 0)) ∧ cd (x + dl (opp (ad (ns s (p % 8)) (p % 8))) - (4096 + 0)) = cd x + -dir (ad (ns s (p % 8)) (p % 8))
  rw [Numerics.bk, bd, zero_mul, w.2, Rm, if_neg c, sub_eq_add_neg]
  --> ⊢ Fit (x + dl (opp (ad (ns s (p % 8)) (p % 8))) - (4096 + 0)) (ns s (p % 8)) (p / 8) ∧ Fan (cd x + -dir (ad (ns s (p % 8)) (p % 8))) (ns s (p % 8)) (p % 8 + 1) ∪ Rm (cd x + -dir (ad (ns s (p % 8)) (p % 8))) (ns s (p % 8)) (p / 8) = Fan (cd x + -dir (ad (ns s (p % 8)) (p % 8))) (ns s (p % 8)) (p % 8 + 1) ∪ Rm (cd x + -dir (ad (ns s (p % 8)) (p % 8))) (ns s (p % 8)) (p / 8)
  exact ⟨⟨f, n, by omega, w.1⟩, rfl⟩
lemma mem_iff {u v} (h : Fit x s p) (i : a < 8) (j : 2 ≤ a) (e : cd v = cd u + dir a) :
    Numerics.mem x s p u v a ≠ 0 ↔ ed (cd u) a ∈ Rm (cd x) s p := by
  induction p using Nat.strong_induction_on generalizing x s with | _ p I
  --> I : ∀ m < p, ∀ {s x : ℕ}, Fit x s m → (mem x s m u v a ≠ 0 ↔ ed (cd u) a ∈ Rm (cd x) s m)
  rw [Numerics.mem]
  --> ⊢ (if p % 8 < 2 then 0 else if u = bk x s (p % 8) ∧ ad (ns s (p % 8)) a ≤ p % 8 ∨ v = bk x s (p % 8) ∧ ad (ns s (p % 8)) (opp a) ≤ p % 8 then 1 else mem (bk x s (p % 8)) (ns s (p % 8)) (p / 8) u v a) ≠ 0 ↔ ed (cd u) a ∈ Rm (cd x) s p
  by_cases c : p % 8 < 2
  --> c : p % 8 < 2
  · rw [Rm]; simp only [if_pos c]; /-> ⊢ 0 ≠ 0 ↔ ed (cd u) a ∈ ∅ -/ simp
  --> c : ¬p % 8 < 2
  have k (y t d) : ed (cd u) a ∈ Fan (cd y) t (d + 1) ↔ u = y ∧ ad t a ≤ d ∨ v = y ∧ ad t (opp a) ≤ d := by
    have o := opp_mem i j
    --> o : opp a < 8 ∧ 2 ≤ opp a
    have E {b} k l := @ed_eq a b (cd u) (cd y) i j k l
    --> E : ∀ {b : ℕ}, b < 8 → 2 ≤ b → (ed (cd u) a = ed (cd y) b ↔ cd u = cd y ∧ b = a ∨ cd u + dir a = cd y ∧ b = opp a)
    simp only [← e, cd_inj] at E
    --> E : ∀ {b : ℕ}, b < 8 → 2 ≤ b → (ed (cd u) a = ed (cd y) b ↔ u = y ∧ b = a ∨ v = y ∧ b = opp a)
    refine ⟨fun ⟨b, k, l, m, n⟩ => by rcases (E k l).1 n with ⟨_, rfl⟩ | ⟨_, rfl⟩ <;> omega, ?_⟩
    --> ⊢ u = y ∧ ad t a ≤ d ∨ v = y ∧ ad t (opp a) ≤ d → ed (cd u) a ∈ Fan (cd y) t (d + 1)
    rintro (k | k)
    --> k : u = y ∧ ad t a ≤ d
    exacts [⟨a, i, j, by omega, (E i j).2 (by omega)⟩, ⟨_, o.1, o.2, by omega, (E o.1 o.2).2 (by omega)⟩]
  rw [(h.bk c).2, Set.mem_union, ← I _ (by omega) (h.bk c).1, k]; simp only [if_neg c]
  --> ⊢ (if … then 1 else …) ≠ 0 ↔ (u = bk x s (p % 8) ∧ ad (ns s (p % 8)) a ≤ p % 8 ∨ v = bk x s (p % 8) ∧ ad (ns s (p % 8)) (opp a) ≤ p % 8) ∨ mem (bk x s (p % 8)) (ns s (p % 8)) (p / 8) u v a ≠ 0
  split_ifs <;> omega
end Ising

end
end

section -- I.Loops

/-! Upper bounds on two-point functions in the small domain, and from them lower bounds as sums over loops. -/
noncomputable section
namespace Ising
open Problem Numerics Finset

def tn (k : ℕ) : ℝ := tau3 k / 1048576
lemma tn_nn (k) : 0 ≤ tn k := by unfold tn; /-> ⊢ 0 ≤ ↑(tau3 k) / 1048576 -/ positivity
lemma TT_eq (d) : (TT d : ℝ) = 1048576 * tn (d / 2 - 1) := by rw [TT, tn]; /-> ⊢ ↑(tau3 (d / 2 - 1)) = 1048576 * (↑(tau3 (d / 2 - 1)) / 1048576) -/ ring
lemma div_up (a b : ℕ) : (a / b : ℝ) ≤ (a / b : ℕ) + 1 := by
  rw [← Nat.floor_div_eq_div (K := ℝ)]; exact (Nat.lt_floor_add_one _).le
def Dom (x : ℕ) := x < 262144 ∧ loc x ≠ 0
def Bd : Set Site := {m | ∃ x, Dom x ∧ ∃ a < 8, 2 ≤ a ∧ loc (mv x a) = 0 ∧ m = ed (cd x) a}
def Ok (R : Set Site) (k : ℕ) := ∀ x, Dom x → ∀ a < 8, 2 ≤ a → miss x a k = 0 → ed (cd x) a ∉ R
variable {x y s p d a : ℕ}
lemma fac2_le (x s p d k) : ∃ b, fac2 x s p d k ≤ fac x s p d b ∨ 8 ≤ s ∨ 8 ≤ d := by
  rw [fac2]; generalize _ * 1976335 % 2097152 = h; split_ifs with e
  swap; /-> h : ℕ;  e : ¬(unmix h = 8 * p + d ∧ fw p = 8 * x + s)  ⊢ ∃ b, fac x s p d (size0 (code k) 68719476736) ≤ fac x s p d b ∨ 8 ≤ s ∨ 8 ≤ d -/ exact ⟨_, .inl le_rfl⟩
  --> h : ℕ;  e : unmix h = 8 * p + d ∧ fw p = 8 * x + s  ⊢ ∃ b, facm h ≤ fac x s p d b ∨ 8 ≤ s ∨ 8 ≤ d
  by_cases c : 8 ≤ s ∨ 8 ≤ d; /-> c : 8 ≤ s ∨ 8 ≤ d -/ exact ⟨0, .inr c⟩
  --> c : ¬(8 ≤ s ∨ 8 ≤ d)
  simp only [facm, e, show (8 * p + d) / 8 = p ∧ (8 * p + d) % 8 = d ∧ (8 * x + s) / 8 = x ∧ (8 * x + s) % 8 = s by clear e; omega]
  --> ⊢ ∃ b, (if fw (8 * p + d) = 0 then 0 else fac x s p d (bud (8 * p + d) / (1 + Numerics.dist (loc 133152) (loc (fw (8 * p + d) / 8)) / 64))) ≤ fac x s p d b ∨ 8 ≤ s ∨ 8 ≤ d
  split_ifs; exact ⟨0, by simp⟩; /-> h✝ : ¬fw (8 * p + d) = 0  ⊢ ∃ b, … ≤ fac x s p d b ∨ 8 ≤ s ∨ 8 ≤ d -/ exact ⟨_, .inl le_rfl⟩
variable (F : Facts) (X : Model tn)
include F
lemma Dom.inn (h : Dom x) : Inn 24 x := by have := F.2.1 x h.1; have := h.2; unfold Inn; /-> this✝ : loc x = 0 ∨ loc x < 158 ∧ site (loc x) = x ∧ 24 ≤ x % 64 ∧ x % 64 < 40 ∧ 24 ≤ x / 64 % 64 ∧ x / 64 % 64 < 40 ∧ 24 ≤ x / 4096 ∧ x / 4096 < 40;  this : loc x ≠ 0  ⊢ 24 ≤ x % 64 ∧ x % 64 + 24 < 64 ∧ 24 ≤ x / 64 % 64 ∧ x / 64 % 64 + 24 < 64 ∧ 24 ≤ x / 4096 ∧ x / 4096 + 24 < 64 -/ omega
lemma Dom.site (h : Dom x) : site (loc x) = x := ((F.2.1 x h.1).resolve_left h.2).2.1
lemma Dom.next (h : Dom x) (k : s < 8) (l : p < 8 ^ 20) (i : d < 8) (j : 2 ≤ d) :
    cd (mv x (ad s d)) = cd x + dir (ad s d) ∧ mv x (ad s d) < 262144 ∧
    (ed (cd x) (ad s d) ∈ Bd ↔ loc (mv x (ad s d)) = 0) ∧ (ed (cd x) (ad s d) ∈ Rm (cd x) s p ↔ gone x s p d ≠ 0) := by
  obtain ⟨i, j, -⟩ := frames s k d i j
  --> i : ad s d < 8;  j : 2 ≤ ad s d
  obtain ⟨u, v⟩ := (h.inn F).mv i j
  --> u : Inn 23 (mv x (ad s d));  v : cd (mv x (ad s d)) = cd x + dir (ad s d)
  refine ⟨v, by unfold Inn at u; omega, ⟨fun ⟨y, w, b, m, n, z, e⟩ => ?_, fun e => ⟨x, h, _, i, j, e, rfl⟩⟩,
    (mem_iff ⟨k, 24, by omega, h.inn F⟩ i j v).symm⟩
  --> x✝ : ed (cd x) (ad s d) ∈ Bd;  y : ℕ;  w : Dom y;  b : ℕ;  m : b < 8;  n : 2 ≤ b
  --> z : loc (mv y b) = 0;  e : ed (cd x) (ad s d) = ed (cd y) b  ⊢ loc (mv x (ad s d)) = 0
  rw [eq_comm, ed_eq m n i j, ← ((w.inn F).mv m n).2, cd_inj, cd_inj] at e
  --> e : y = x ∧ ad s d = b ∨ mv y b = x ∧ ad s d = opp b
  rcases e with ⟨rfl, rfl⟩ | ⟨rfl, -⟩
  --> h : Dom y;  u : Inn 23 (mv y (ad s d));  v : cd (mv y (ad s d)) = cd y + dir (ad s d)
  --> x✝ : ed (cd y) (ad s d) ∈ Bd;  m : ad s d < 8;  n : 2 ≤ ad s d;  z : loc (mv y (ad s d)) = 0
  --> ⊢ loc (mv y (ad s d)) = 0
  exacts [z, (h.2 z).elim]

def Psi (l : ℝ) (x y s p : ℕ) := 16777216 * X.G (AA Bd (cd x) s (lw (lix p)) 2) (cd x) (cd y) ≤ l * psi x s (lix p) y
lemma hi_of {l} (L : 1 ≤ l) (H : ∀ x s p, Dom x → s < 8 → p < 2097152 → Psi X l x y s p) (n b)
    (h : Dom x) (k : s < 8) (u : p < 8 ^ 20) (j : 2 ≤ d) :
    16777216 * X.G (AA Bd (cd x) s p d) (cd x) (cd y) ≤ l * hi n x s p d y b := by
  induction n using Nat.strong_induction_on generalizing x s p d b with | _ n I
  --> I : ∀ m < n, ∀ {x s p d : ℕ} (b : ℕ), Dom x → s < 8 → p < 8 ^ 20 → 2 ≤ d → 16777216 * X.G (AA Bd (cd x) s p d) (cd x) (cd y) ≤ l * ↑(hi m x s p d y b)
  have c := X.g (cd y)
  --> c : Cav tn X.G (fun x1 x2 => X.G x1 x2 (cd y)) {cd y}
  rw [hi]
  by_cases e : n = 0 ∨ x = y
  --> e : n = 0 ∨ x = y  ⊢ (long)
  · rw [if_pos e]; push_cast; /-> ⊢ 16777216 * X.G (AA Bd (cd x) s p d) (cd x) (cd y) ≤ l * 16777216 -/ linarith [(c.mem (AA Bd (cd x) s p d) (cd x)).2]
  --> e : ¬(n = 0 ∨ x = y)  ⊢ (long)
  rw [if_neg e]
  obtain i | i := le_or_gt 8 d
  --> i : 8 ≤ d  ⊢ (long)
  · rw [if_pos i, c.last k i fun k => e (.inr (cd_inj.1 k))]; /-> ⊢ 16777216 * 0 ≤ l * ↑0 -/ simp
  --> i : d < 8  ⊢ (long)
  have A := I (n - 1) (by omega) (d := d + 1) b h k u (by omega)
  --> A : 16777216 * X.G (AA Bd (cd x) s p (d + 1)) (cd x) (cd y) ≤ l * ↑(hi (n - 1) x s p (d + 1) y b)
  --> ⊢ (long)
  obtain ⟨v, w, m⟩ := h.next F k u i j
  --> v : cd (mv x (ad s d)) = cd x + dir (ad s d);  w : mv x (ad s d) < 262144
  --> m : (ed (cd x) (ad s d) ∈ Bd ↔ loc (mv x (ad s d)) = 0) ∧ (ed (cd x) (ad s d) ∈ Rm (cd x) s p ↔ gone x s p d ≠ 0)
  --> ⊢ (long)
  replace m := (aa_mem k i j).trans (or_congr m.1 m.2)
  --> m : ed (cd x) (ad s d) ∈ AA Bd (cd x) s p d ↔ loc (mv x (ad s d)) = 0 ∨ gone x s p d ≠ 0  ⊢ (long)
  simp only [Nat.mod_eq_of_lt i, if_neg i.not_ge]
  --> ⊢ … ≤ l * ↑(if loc (mv x (ad s d)) = 0 ∨ gone x s p d ≠ 0 then hi (n - 1) x s p (d + 1) y b else hi (n - 1) x s p (d + 1) y b + (TT d * if p < 144115188075855872 ∧ Numerics.dist (loc y) (loc (mv x (ad s d))) < b * TT d / 1048576 then hi (n - 1) (mv x (ad s d)) (ns s d) (8 * p + d) 2 y (b * TT d / 1048576) else psi (mv x (ad s d)) (ns s d) (lix ((8 * p + d) % 2097152)) y) / 1048576 + 1)
  by_cases g : ed (cd x) (ad s d) ∈ AA Bd (cd x) s p d
  --> g : ed (cd x) (ad s d) ∈ AA Bd (cd x) s p d
  · rwa [if_pos (m.1 g), ← Set.insert_eq_of_mem g, ← aa_succ k i j]
  --> g : ed (cd x) (ad s d) ∉ AA Bd (cd x) s p d
  have D : Dom (mv x (ad s d)) := ⟨w, fun k => g (m.2 (.inl k))⟩
  rw [if_neg (mt m.2 g)]
  --> ⊢ … ≤ l * ↑(… + 1)
  generalize E : ite (α := ℕ) (p < _ ∧ (_ : ℕ) < _) _ _ = t
  --> t : ℕ
  --> E : (if p < 144115188075855872 ∧ Numerics.dist (loc y) (loc (mv x (ad s d))) < b * TT d / 1048576 then hi (n - 1) (mv x (ad s d)) (ns s d) (8 * p + d) 2 y (b * TT d / 1048576) else psi (mv x (ad s d)) (ns s d) (lix ((8 * p + d) % 2097152)) y) = t
  --> ⊢ … ≤ l * ↑(hi (n - 1) x s p (d + 1) y b + TT d * t / 1048576 + 1)
  have B : 16777216 * X.G (AA Bd (cd x) s p (d + 1)) (cd x + dir (ad s d)) (cd y) ≤ l * t := by
    have f := (frames s k d i j).2.2.1
    --> f : ns s d < 8
    rw [← aa_fwd k i j, ← v, ← E]; clear E m; split_ifs
    --> h✝ : p < 144115188075855872 ∧ Numerics.dist (loc y) (loc (mv x (ad s d))) < b * TT d / 1048576
    --> ⊢ 16777216 * X.G (AA Bd (cd (mv x (ad s d))) (ns s d) (8 * p + d) 2) (cd (mv x (ad s d))) (cd y) ≤ l * ↑(hi (n - 1) (mv x (ad s d)) (ns s d) (8 * p + d) 2 y (b * TT d / 1048576))
    · exact I _ (by omega) _ D f (by omega) le_rfl
    --> h✝ : ¬(p < 144115188075855872 ∧ Numerics.dist (loc y) (loc (mv x (ad s d))) < b * TT d / 1048576)
    --> ⊢ 16777216 * X.G (AA Bd (cd (mv x (ad s d))) (ns s d) (8 * p + d) 2) (cd (mv x (ad s d))) (cd y) ≤ l * ↑(psi (mv x (ad s d)) (ns s d) (lix ((8 * p + d) % 2097152)) y)
    refine le_trans (mul_le_mul_of_nonneg_left (c.anti _ ?_) (by simp)) (H _ _ _ D f (by omega))
    --> ⊢ AA Bd (cd (mv x (ad s d))) (ns s d) (lw (lix ((8 * p + d) % 2097152))) 2 ⊆ AA Bd (cd (mv x (ad s d))) (ns s d) (8 * p + d) 2
    rw [aa_two f, aa_two f]
    --> ⊢ Bd ∪ Rm (cd (mv x (ad s d))) (ns s d) (lw (lix ((8 * p + d) % 2097152))) ⊆ Bd ∪ Rm (cd (mv x (ad s d))) (ns s d) (8 * p + d)
    exact Set.union_subset_union_right _ ((rm_sub f f ((F.2.2.1 _ (by omega)).2 _ f)).trans (rm_mod 7))
  have C := div_up (TT d * t) 1048576
  --> C : ↑(TT d * t) / ↑1048576 ≤ ↑(TT d * t / 1048576) + 1
  push_cast [TT_eq] at C ⊢
  --> C : 1048576 * tn (d / 2 - 1) * ↑t / 1048576 ≤ ↑(TT d * t / 1048576) + 1
  --> ⊢ … ≤ l * (↑(hi (n - 1) x s p (d + 1) y b) + ↑(TT d * t / 1048576) + 1)
  nlinarith only [A, C, L, mul_le_mul_of_nonneg_left B (tn_nn (d / 2 - 1)), c.next k i j g, mul_nonneg (c.mem (AA Bd (cd x) s p d) (cd x)).1
    (mul_nonneg (tn_nn (d / 2 - 1)) ((X.g (cd x + dir (ad s d))).mem (AA Bd (cd x) s p (d + 1)) (cd x)).1)]
lemma psi_ok (g : Dom y) (x s p) (h : Dom x) (k : s < 8) (u : p < 2097152) : Psi X 1 x y s p := by
  have A {x y s p} (h : Dom x ∧ Dom y ∧ s < 8 ∧ p < 2097152) := F.2.2.2.1 _ ((F.2.1 y h.2.1.1).resolve_left h.2.1.2).1 _
    ((F.2.1 x h.1.1).resolve_left h.1.2).1 s h.2.2.1 _ (F.2.2.1 p h.2.2.2).1
  --> A : ∀ {x y s p : ℕ}, Dom x ∧ Dom y ∧ s < 8 ∧ p < 2097152 → lw (lix p) < 2097152 ∧ psi (site (loc x)) s (lix p) (site (loc y)) < 1073741824 ∧ hi 200 (site (loc x)) s (lw (lix p)) 2 (site (loc y)) 0 < psi (site (loc x)) s (lix p) (site (loc y))
  refine contract (ι := ℕ × ℕ × ℕ) (fun (x, s, p) => Dom x ∧ Dom y ∧ s < 8 ∧ p < 2097152)
    (fun (x, s, p) => 16777216 * X.G (AA Bd (cd x) s (lw (lix p)) 2) (cd x) (cd y)) (fun (x, s, p) => psi x s (lix p) y)
    1073741824 1 zero_le_one (fun (x, s, p) h => ?_) (fun l L H (x, s, p) h => ?_) (x, s, p) ⟨h, g, k, u⟩
  --> h✝ : Dom x✝¹;  k : s✝ < 8;  u : p✝ < 2097152;  x✝ : ℕ × ℕ × ℕ
  --> h : match (x, s, p) with | (x, s, p) => Dom x ∧ Dom y ∧ s < 8 ∧ p < 2097152
  --> ⊢ (match (x, s, p) with | (x, s, p) => 16777216 * X.G (AA Bd (cd x) s (lw (lix p)) 2) (cd x) (cd y)) ≤ 1073741824 ∧ (1 ≤ match (x, s, p) with | (x, s, p) => ↑(psi x s (lix p) y)) ∧ (match (x, s, p) with | (x, s, p) => ↑(psi x s (lix p) y)) ≤ 1073741824
  all_goals have a := A h; simp only [h.1.site F, g.site F] at a ⊢
  --> a : lw (lix p) < 2097152 ∧ psi x s (lix p) y < 1073741824 ∧ hi 200 x s (lw (lix p)) 2 y 0 < psi x s (lix p) y
  --> ⊢ … ≤ 1073741824 ∧ 1 ≤ ↑(psi x s (lix p) y) ∧ ↑(psi x s (lix p) y) ≤ 1073741824
  · exact ⟨by linarith [((X.g (cd y)).mem (AA Bd (cd x) s (lw (lix p)) 2) (cd x)).2], by norm_cast; /-> ⊢ 1 ≤ psi x s (lix p) y ∧ psi x s (lix p) y ≤ 1073741824 -/ omega⟩
  --> l : ℝ;  L : l ≥ 1
  --> H : ∀ (i : ℕ × ℕ × ℕ), (match i with | (x, s, p) => Dom x ∧ Dom y ∧ s < 8 ∧ p < 2097152) → (match i with | (x, s, p) => 16777216 * X.G (AA Bd (cd x) s (lw (lix p)) 2) (cd x) (cd y)) ≤ l * match i with | (x, s, p) => ↑(psi x s (lix p) y)
  --> a : lw (lix p) < 2097152 ∧ psi x s (lix p) y < 1073741824 ∧ hi 200 x s (lw (lix p)) 2 y 0 < psi x s (lix p) y
  --> ⊢ 16777216 * X.G (AA Bd (cd x) s (lw (lix p)) 2) (cd x) (cd y) ≤ l * (↑(psi x s (lix p) y) - 1)
  · exact (hi_of F X L (fun x s p h k u => H (x, s, p) ⟨h, g, k, u⟩) _ _ h.1 h.2.2.1 (by omega) le_rfl).trans
      (mul_le_mul_of_nonneg_left (le_sub_iff_add_le.2 ((Nat.cast_succ _).ge.trans (Nat.cast_le.2 a.2.2))) (by linarith))

lemma wt_sum {ι : Type} (R : Set Site) (c k : ι → ℕ) (C : Finset ι) (J : Set.InjOn c C) (O : ∀ i ∈ C, Ok R (k i)) (n)
    (h : Dom x) (l : s < 8) (u : (p + 1) * 8 ^ n ≤ 8 ^ 20) :
    ∑ i ∈ C, (wt n x s p (c i) (k i) : ℝ) ≤ 2 ^ 40 * X.G (AA (R ∪ Bd) (cd x) s p 2) (cd x) 0 := by
  have N (R x y) : 0 ≤ X.G R x y := ((X.g y).mem R x).1
  induction n generalizing c C x s p with
  --> u : (p + 1) * 8 ^ 0 ≤ 8 ^ 20
  --> ⊢ ∑ i ∈ C, ↑(wt 0 x s p (c i) (k i)) ≤ 2 ^ 40 * X.G (AA (R ∪ Bd) (cd x) s p 2) (cd x) 0
  | zero => simp [wt.eq_1 0, N]
  | succ n I => ?_
  --> I : ∀ {x s p : ℕ} (c : ι → ℕ) (C : Finset ι), Set.InjOn c ↑C → (∀ i ∈ C, Ok R (k i)) → Dom x → s < 8 → (p + 1) * 8 ^ n ≤ 8 ^ 20 → ∑ i ∈ C, ↑(wt n x s p (c i) (k i)) ≤ 2 ^ 40 * X.G (AA (R ∪ Bd) (cd x) s p 2) (cd x) 0
  --> u : (p + 1) * 8 ^ (n + 1) ≤ 8 ^ 20
  --> ⊢ ∑ i ∈ C, ↑(wt (n + 1) x s p (c i) (k i)) ≤ 2 ^ 40 * X.G (AA (R ∪ Bd) (cd x) s p 2) (cd x) 0
  by_cases e : x = 133152
  --> e : x = 133152
  · simp only [wt.eq_1 (n + 1), if_pos e, if_neg n.succ_ne_zero]
    --> ⊢ ∑ x ∈ C, ↑(if c x = 0 then 1099511627776 else 0) ≤ 2 ^ 40 * X.G (AA (R ∪ Bd) (cd x) s p 2) (cd x) 0
    have : #{i ∈ C | c i = 0} ≤ 1 := card_le_one.2 fun a i b j => by simp at i j; /-> a b : ι;  i : a ∈ C ∧ c a = 0;  j : b ∈ C ∧ c b = 0  ⊢ a = b -/ exact J i.1 j.1 (by omega)
    norm_num [e, X.self, sum_ite, this]
  --> e : ¬x = 133152
  have U : p < 8 ^ 20 := (Nat.le_mul_of_pos_right _ (by positivity)).trans u
  let g d := X.G (AA (R ∪ Bd) (cd x) s p d) (cd x) 0
  let S d := ∑ i ∈ C with c i % 8 = d, (wt (n + 1) x s p (c i) (k i) : ℝ)
  have Z (d) (z : ∀ i ∈ C, d < 2 ∨ loc (mv x (ad s d)) = 0 ∨ gone x s p d ≠ 0 ∨ miss x (ad s d) (k i) ≠ 0) : S d = 0 :=
    sum_eq_zero fun i j => by
      --> d : ℕ;  z : ∀ i ∈ C, d < 2 ∨ loc (mv x (ad s d)) = 0 ∨ gone x s p d ≠ 0 ∨ miss x (ad s d) (k i) ≠ 0
      --> i : ι;  j : i ∈ {i ∈ C | c i % 8 = d}  ⊢ ↑(wt (n + 1) x s p (c i) (k i)) = 0
      obtain ⟨m, rfl⟩ := mem_filter.1 j
      --> m : i ∈ C
      --> z : ∀ i_1 ∈ C, c i % 8 < 2 ∨ loc (mv x (ad s (c i % 8))) = 0 ∨ gone x s p (c i % 8) ≠ 0 ∨ miss x (ad s (c i % 8)) (k i_1) ≠ 0
      --> j : i ∈ {i_1 ∈ C | c i_1 % 8 = c i % 8}
      rw [wt]; simp only [if_neg e, if_pos (z i m)]; /-> ⊢ ↑(if n + 1 = 0 then 0 else 0) = 0 -/ simp
  suffices ∀ d ≥ 2, d ≤ 8 → ∃ P : ℝ, (∀ b, fac x s p (d - 1) b ≤ 2 ^ 20 * P) ∧ ∑ a ∈ range d, S a + 2 ^ 40 * P * g d ≤ 2 ^ 40 * g 2 by
    --> this : ∀ d ≥ 2, d ≤ 8 → ∃ P, (∀ (b : ℕ), ↑(fac x s p (d - 1) b) ≤ 2 ^ 20 * P) ∧ ∑ a ∈ range d, S a + 2 ^ 40 * P * g d ≤ 2 ^ 40 * g 2
    obtain ⟨P, a, b⟩ := this 8 (by simp) le_rfl
    --> P : ℝ;  a : ∀ (b : ℕ), ↑(fac x s p (8 - 1) b) ≤ 2 ^ 20 * P
    --> b : ∑ a ∈ range 8, S a + 2 ^ 40 * P * g 8 ≤ 2 ^ 40 * g 2
    rw [sum_fiberwise_of_maps_to fun _ _ => by simp; omega] at b
    --> b : ∑ i ∈ C, ↑(wt (n + 1) x s p (c i) (k i)) + 2 ^ 40 * P * g 8 ≤ 2 ^ 40 * g 2
    linarith [mul_nonneg ((Nat.cast_nonneg _).trans (a 0)) (show 0 ≤ g 8 from N ..)]
  intro d j
  --> d : ℕ;  j : d ≥ 2
  induction d, j using Nat.le_induction with
  --> ⊢ 2 ≤ 8 → ∃ P, (∀ (b : ℕ), ↑(fac x s p (2 - 1) b) ≤ 2 ^ 20 * P) ∧ ∑ a ∈ range 2, S a + 2 ^ 40 * P * g 2 ≤ 2 ^ 40 * g 2
  | base => exact fun _ => ⟨1, fun b => by rw [fac]; norm_num, by simp [sum_range_succ, Z 0 (by simp), Z 1 (by simp)]⟩
  | succ d j K => ?_
  --> j : 2 ≤ d
  --> K : d ≤ 8 → ∃ P, (∀ (b : ℕ), ↑(fac x s p (d - 1) b) ≤ 2 ^ 20 * P) ∧ ∑ a ∈ range d, S a + 2 ^ 40 * P * g d ≤ 2 ^ 40 * g 2
  --> ⊢ d + 1 ≤ 8 → ∃ P, (∀ (b : ℕ), ↑(fac x s p (d + 1 - 1) b) ≤ 2 ^ 20 * P) ∧ ∑ a ∈ range (d + 1), S a + 2 ^ 40 * P * g (d + 1) ≤ 2 ^ 40 * g 2
  intro i
  --> i : d + 1 ≤ 8
  obtain ⟨P, A, B⟩ := K (by omega)
  --> P : ℝ;  A : ∀ (b : ℕ), ↑(fac x s p (d - 1) b) ≤ 2 ^ 20 * P
  --> B : ∑ a ∈ range d, S a + 2 ^ 40 * P * g d ≤ 2 ^ 40 * g 2
  obtain ⟨v, w, m⟩ := h.next F l U i j
  --> v : cd (mv x (ad s d)) = cd x + dir (ad s d);  w : mv x (ad s d) < 262144
  --> m : (ed (cd x) (ad s d) ∈ Bd ↔ loc (mv x (ad s d)) = 0) ∧ (ed (cd x) (ad s d) ∈ Rm (cd x) s p ↔ gone x s p d ≠ 0)
  replace m := (aa_mem (R := R ∪ Bd) l i j).trans (or_assoc.trans (or_congr_right (or_congr m.1 m.2)))
  --> m : ed (cd x) (ad s d) ∈ AA (R ∪ Bd) (cd x) s p d ↔ ed (cd x) (ad s d) ∈ R ∨ loc (mv x (ad s d)) = 0 ∨ gone x s p d ≠ 0
  have T := tn_nn (d / 2 - 1)
  --> T : 0 ≤ tn (d / 2 - 1)
  have P0 : 0 ≤ P := by linarith [(Nat.cast_nonneg _).trans (A 0)]
  simp only [sum_range_succ, Nat.add_sub_cancel, fac.eq_1 x s p d, if_neg j.not_gt]
  --> ⊢ ∃ P, (∀ (b : ℕ), ↑(if loc (mv x (ad s d)) = 0 ∨ gone x s p d ≠ 0 then fac x s p (d - 1) b else fac x s p (d - 1) b * 1048576 / (1048577 + TT d * hi 200 x s p (d + 1) (mv x (ad s d)) b / 16777216)) ≤ 2 ^ 20 * P) ∧ ∑ a ∈ range d, S a + S d + 2 ^ 40 * P * g (d + 1) ≤ 2 ^ 40 * g 2
  by_cases r : ed (cd x) (ad s d) ∈ AA (R ∪ Bd) (cd x) s p d
  --> r : ed (cd x) (ad s d) ∈ AA (R ∪ Bd) (cd x) s p d
  · refine ⟨P, fun b => le_trans (Nat.cast_le.2 ?_) (A b), ?_⟩
    --> b : ℕ  ⊢ … ≤ fac x s p (d - 1) b
    · split_ifs; rfl; /-> h✝ : ¬(loc (mv x (ad s d)) = 0 ∨ gone x s p d ≠ 0)  ⊢ … ≤ fac x s p (d - 1) b -/ exact Nat.div_le_of_le_mul (by rw [mul_comm]; /-> ⊢ 1048576 * fac x s p (d - 1) b ≤ … * fac x s p (d - 1) b -/ exact Nat.mul_le_mul_right _ (by omega))
    --> ⊢ ∑ a ∈ range d, S a + S d + 2 ^ 40 * P * g (d + 1) ≤ 2 ^ 40 * g 2
    rw [Z d fun a b => .inr (or_assoc.1 ((m.1 r).symm.imp_right fun r z =>
      O a b x h _ (frames s l d i j).1 (frames s l d i j).2.1 z r))]
    --> ⊢ ∑ a ∈ range d, S a + 0 + 2 ^ 40 * P * g (d + 1) ≤ 2 ^ 40 * g 2
    simpa only [g, aa_succ l i j, Set.insert_eq_of_mem r, add_zero] using B
  --> r : ed (cd x) (ad s d) ∉ AA (R ∪ Bd) (cd x) s p d
  have E := (X.g 0).next l i j r
  --> E : X.G (AA (R ∪ Bd) (cd x) s p d) (cd x) 0 * (1 + tn (d / 2 - 1) * X.G (AA (R ∪ Bd) (cd x) s p (d + 1)) (cd x) (cd x + dir (ad s d))) = X.G (AA (R ∪ Bd) (cd x) s p (d + 1)) (cd x) 0 + tn (d / 2 - 1) * X.G (AA (R ∪ Bd) (cd x) s p (d + 1)) (cd x + dir (ad s d)) 0
  rw [m, not_or] at r
  --> r : ed (cd x) (ad s d) ∉ R ∧ ¬(loc (mv x (ad s d)) = 0 ∨ gone x s p d ≠ 0)
  have D : Dom (mv x (ad s d)) := ⟨w, fun k => r.2 (.inl k)⟩
  have W := I (c · / 8) (C.filter (c · % 8 = d)) (fun a i b j e => by simp at i j e; /-> a b : ι;  e : c a / 8 = c b / 8;  i : a ∈ C ∧ c a % 8 = d;  j : b ∈ C ∧ c b % 8 = d  ⊢ a = b -/ exact J i.1 j.1 (by omega))
    (fun i j => O i (mem_filter.1 j).1) D (frames s l d i j).2.2.1 (p := 8 * p + d)
    (le_trans (by rw [pow_succ', ← mul_assoc]; exact Nat.mul_le_mul_right _ (by omega)) u)
  --> W : ∑ i ∈ C with c i % 8 = d, ↑(wt n (mv x (ad s d)) (ns s d) (8 * p + d) (c i / 8) (k i)) ≤ 2 ^ 40 * X.G (AA (R ∪ Bd) (cd (mv x (ad s d))) (ns s d) (8 * p + d) 2) (cd (mv x (ad s d))) 0
  rw [v, aa_fwd l i j] at W
  --> W : … ≤ 2 ^ 40 * X.G (AA (R ∪ Bd) (cd x) s p (d + 1)) (cd x + dir (ad s d)) 0
  set γ := X.G (AA (R ∪ Bd) (cd x) s p (d + 1)) (cd x) (cd x + dir (ad s d))
  have G0 : 0 ≤ γ := N ..
  obtain ⟨Q, q⟩ : ∃ Q, Q * (1 + tn (d / 2 - 1) * γ) = P := ⟨_, div_mul_cancel₀ _ (by positivity)⟩
  have Q0 : 0 ≤ Q := nonneg_of_mul_nonneg_left (q ▸ P0) (by positivity)
  have A' (b) : fac x s p d b ≤ 2 ^ 20 * Q := by
    have a := hi_of F X le_rfl (psi_ok F X D) 200 b h l U (d := d + 1) (by omega)
    --> a : 16777216 * X.G (AA Bd (cd x) s p (d + 1)) (cd x) (cd (mv x (ad s d))) ≤ 1 * ↑(hi 200 x s p (d + 1) (mv x (ad s d)) b)
    have c : γ ≤ X.G (AA Bd (cd x) s p (d + 1)) _ _ := (X.g _).anti _ (Set.union_subset_union_left _ Set.subset_union_right)
    --> J : Set.InjOn c✝ ↑C
    --> W : ∑ i ∈ C with c✝ i % 8 = d, ↑(wt n (mv x (ad s d)) (ns s d) (8 * p + d) (c✝ i / 8) (k i)) ≤ …
    --> c : γ ≤ X.G (AA Bd (cd x) s p (d + 1)) (cd x) (cd x + dir (ad s d))
    rw [fac, if_neg j.not_gt, if_neg r.2]
    --> ⊢ ↑(fac x s p (d - 1) b * 1048576 / (1048577 + TT d * hi 200 x s p (d + 1) (mv x (ad s d)) b / 16777216)) ≤ 2 ^ 20 * Q
    generalize hi 200 _ _ _ _ _ _ = t at a
    --> t : ℕ;  a : 16777216 * X.G (AA Bd (cd x) s p (d + 1)) (cd x) (cd (mv x (ad s d))) ≤ 1 * ↑t
    --> ⊢ ↑(fac x s p (d - 1) b * 1048576 / (1048577 + TT d * t / 16777216)) ≤ 2 ^ 20 * Q
    refine Nat.cast_div_le.trans ((div_le_iff₀ (by positivity)).2 ?_)
    --> ⊢ ↑(fac x s p (d - 1) b * 1048576) ≤ 2 ^ 20 * Q * ↑(1048577 + TT d * t / 16777216)
    have f := div_up (TT d * t) 16777216
    --> f : ↑(TT d * t) / ↑16777216 ≤ ↑(TT d * t / 16777216) + 1
    push_cast [TT_eq, v] at a f ⊢
    --> a : 16777216 * X.G (AA Bd (cd x) s p (d + 1)) (cd x) (cd x + dir (ad s d)) ≤ 1 * ↑t
    --> f : 1048576 * tn (d / 2 - 1) * ↑t / 16777216 ≤ ↑(TT d * t / 16777216) + 1
    --> ⊢ ↑(fac x s p (d - 1) b) * 1048576 ≤ 2 ^ 20 * Q * (1048577 + ↑(TT d * t / 16777216))
    have : 16777216 * γ ≤ t := by linarith only [a, c]
    linear_combination 2 ^ 20 * A b - 2 ^ 40 * q + 2 ^ 20 * Q * f + 2 ^ 16 * Q * tn (d / 2 - 1) * this
  refine ⟨Q, by simpa only [fac.eq_1 x s p d, if_neg j.not_gt] using A', ?_⟩
  --> ⊢ ∑ a ∈ range d, S a + S d + 2 ^ 40 * Q * g (d + 1) ≤ 2 ^ 40 * g 2
  suffices S d ≤ Q * tn (d / 2 - 1) * (2 ^ 40 * X.G (AA (R ∪ Bd) (cd x) s p (d + 1)) (cd x + dir (ad s d)) 0) by
    --> this : S d ≤ Q * tn (d / 2 - 1) * (2 ^ 40 * X.G (AA (R ∪ Bd) (cd x) s p (d + 1)) (cd x + dir (ad s d)) 0)
    linear_combination B + this + 2 ^ 40 * g d * q - 2 ^ 40 * Q * E
  grw [← W, mul_sum]
  --> ⊢ S d ≤ ∑ i ∈ C with c i % 8 = d, Q * tn (d / 2 - 1) * ↑(wt n (mv x (ad s d)) (ns s d) (8 * p + d) (c i / 8) (k i))
  refine sum_le_sum fun a b => ?_
  --> a : ι;  b : a ∈ {i ∈ C | c i % 8 = d}
  --> ⊢ ↑(wt (n + 1) x s p (c a) (k a)) ≤ Q * tn (d / 2 - 1) * ↑(wt n (mv x (ad s d)) (ns s d) (8 * p + d) (c a / 8) (k a))
  rw [wt]; simp only [if_neg e, if_neg n.succ_ne_zero, (mem_filter.1 b).2, Nat.add_sub_cancel]
  --> ⊢ ↑(if d < 2 ∨ loc (mv x (ad s d)) = 0 ∨ gone x s p d ≠ 0 ∨ miss x (ad s d) (k a) ≠ 0 then 0 else wt n (mv x (ad s d)) (ns s d) (8 * p + d) (c a / 8) (k a) * TT d / 1048576 * fac2 x s p d (k a) / 1048576) ≤ …
  split_ifs; push_cast; /-> h✝ : d < 2 ∨ loc (mv x (ad s d)) = 0 ∨ gone x s p d ≠ 0 ∨ miss x (ad s d) (k a) ≠ 0  ⊢ 0 ≤ Q * tn (d / 2 - 1) * ↑(wt n (mv x (ad s d)) (ns s d) (8 * p + d) (c a / 8) (k a)) -/ positivity
  --> h✝ : ¬(d < 2 ∨ loc (mv x (ad s d)) = 0 ∨ gone x s p d ≠ 0 ∨ miss x (ad s d) (k a) ≠ 0)
  --> ⊢ ↑(… / 1048576) ≤ …
  obtain ⟨b, f⟩ := fac2_le x s p d (k a)
  --> b : ℕ;  f : fac2 x s p d (k a) ≤ fac x s p d b ∨ 8 ≤ s ∨ 8 ≤ d
  grw [Nat.cast_div_le, Nat.cast_mul, Nat.cast_div_le, f.resolve_right (by omega), A']
  --> ⊢ ↑(… * TT d) / ↑1048576 * (2 ^ 20 * Q) / ↑1048576 ≤ …
  push_cast [TT_eq]; /-> ⊢ … * (1048576 * tn (d / 2 - 1)) / 1048576 * (2 ^ 20 * Q) / 1048576 ≤ Q * tn (d / 2 - 1) * ↑(wt n (mv x (ad s d)) (ns s d) (8 * p + d) (c a / 8) (k a)) -/ linarith only
end Ising

end
end

section -- I.Avoid

/-! The loops that avoid a word: the newest letters are treated exactly, the others by a union bound. -/
noncomputable section
namespace Ising
open Problem Numerics Finset
variable {x y s p d a k t : ℕ}

def Hits (k x s p : ℕ) := Fit x s p ∧ ¬ Ok (Rm (cd x) s p) k
lemma Hits.bk (F : Facts) (h : Hits k x s p) : ¬ p % 8 < 2 ∧
    (blk (cl (bk x s (p % 8)) (ns s (p % 8)) (p % 8)) k = 0 → Hits k (bk x s (p % 8)) (ns s (p % 8)) (p / 8)) := by
  have c : ¬ p % 8 < 2 := fun c => h.2 (by rw [Rm, if_pos c]; /-> c : p % 8 < 2  ⊢ Ok ∅ k -/ simp [Ok])
  refine ⟨c, fun b => ⟨(h.1.bk c).1, fun o => h.2 fun y D a i j m => ?_⟩⟩
  --> b : blk (cl (Numerics.bk x s (p % 8)) (ns s (p % 8)) (p % 8)) k = 0
  --> o : Ok (Rm (cd (Numerics.bk x s (p % 8))) (ns s (p % 8)) (p / 8)) k;  y : ℕ;  D : Dom y;  a : ℕ
  --> i : a < 8;  j : 2 ≤ a;  m : miss y a k = 0  ⊢ ed (cd y) a ∉ Rm (cd x) s p
  rw [(h.1.bk c).2]
  --> ⊢ ed (cd y) a ∉ Fan (cd (Numerics.bk x s (p % 8))) (ns s (p % 8)) (p % 8 + 1) ∪ Rm (cd (Numerics.bk x s (p % 8))) (ns s (p % 8)) (p / 8)
  refine not_or_intro (fun ⟨e, u, v, w, z⟩ => ?_) (o y D a i j m)
  --> x✝ : ed (cd y) a ∈ Fan (cd (Numerics.bk x s (p % 8))) (ns s (p % 8)) (p % 8 + 1);  e : ℕ;  u : e < 8
  --> v : 2 ≤ e;  w : ad (ns s (p % 8)) e < p % 8 + 1
  --> z : ed (cd y) a = ed (cd (Numerics.bk x s (p % 8))) e  ⊢ False
  have : miss1 (Numerics.bk x s (p % 8)) e k = 0 := by
    rw [ed_eq i j u v, ← ((D.inn F).mv i j).2, cd_inj, cd_inj] at z
    --> z : y = Numerics.bk x s (p % 8) ∧ e = a ∨ mv y a = Numerics.bk x s (p % 8) ∧ e = opp a
    rw [miss, if_neg D.2] at m
    --> m : miss1 y a k + miss1 (mv y a) (opp a) k = 0
    rcases z with ⟨z, rfl⟩ | ⟨z, rfl⟩ <;> rw [← z] <;> omega
  obtain ⟨r, f, g, l⟩ := (by decide +kernel : ∀ t < 8, ∀ d < 8, 2 ≤ d → ∃ s ∈ range 2, ty (7 * s) d = ty t d ∧
    ∀ a ∈ Ico 2 8, d < ad t a ∨ ad (7 * s) a ≤ d) _ (frames s h.1.1 (p % 8) (by omega) (by omega)).2.2.1 (p % 8) (by omega) (by omega)
  --> r : ℕ;  f : r ∈ range 2;  g : ty (7 * r) (p % 8) = ty (ns s (p % 8)) (p % 8)
  --> l : ∀ a ∈ Ico 2 8, p % 8 < ad (ns s (p % 8)) a ∨ ad (7 * r) a ≤ p % 8
  replace this := sum_eq_zero_iff.1 (sum_eq_zero_iff.1 this r f) (p % 8) (mem_range.2 (by omega))
  --> this : (if ad (7 * r) e ≤ p % 8 ∧ blk (cl (Numerics.bk x s (p % 8)) (7 * r) (p % 8)) k = 0 then 1 else 0) = 0
  rw [if_pos ⟨(l e (mem_Ico.2 ⟨v, u⟩)).resolve_left (by omega), by rw [cl, g]; rwa [cl] at b⟩] at this; /-> this : 1 = 0 -/ omega
def Clr (n p k : ℕ) := ∀ j < n, blk (cla j 133152 0 p) k = 0
lemma cla_mod {j n} (h : j < n) : cla j x s (p % 8 ^ n) = cla j x s p := by
  induction n generalizing j x s p with
  --> h : j < 0  ⊢ cla j x s (p % 8 ^ 0) = cla j x s p
  | zero => omega
  --> I : ∀ {x s p j : ℕ}, j < n → cla j x s (p % 8 ^ n) = cla j x s p;  h : j < n + 1
  --> ⊢ cla j x s (p % 8 ^ (n + 1)) = cla j x s p
  | succ n I => rw [cla, cla.eq_1 j]; simp only [mod_pow]; split_ifs; rfl; /-> h✝ : ¬j = 0  ⊢ cla (j - 1) (bk x s (p % 8)) (ns s (p % 8)) (p / 8 % 8 ^ n) = cla (j - 1) (bk x s (p % 8)) (ns s (p % 8)) (p / 8) -/ exact I (by omega)
lemma Hits.back (F : Facts) (h : Hits k x s p) (n) (c : ∀ j < n, blk (cla j x s p) k = 0) :
    Hits k (back n x s (p % 8 ^ n) / 8) (back n x s (p % 8 ^ n) % 8) (p / 8 ^ n) := by
  induction n generalizing x s p with
  --> c : ∀ j < 0, blk (cla j x s p) k = 0
  --> ⊢ Hits k (Numerics.back 0 x s (p % 8 ^ 0) / 8) (Numerics.back 0 x s (p % 8 ^ 0) % 8) (p / 8 ^ 0)
  | zero => have := h.1.1; rw [Numerics.back, if_pos rfl]; /-> this : s < 8  ⊢ Hits k ((8 * x + s) / 8) ((8 * x + s) % 8) (p / 8 ^ 0) -/ convert h <;> omega
  | succ n I =>
    --> I : ∀ {x s p : ℕ}, Hits k x s p → (∀ j < n, blk (cla j x s p) k = 0) → Hits k (Numerics.back n x s (p % 8 ^ n) / 8) (Numerics.back n x s (p % 8 ^ n) % 8) (p / 8 ^ n)
    --> c : ∀ j < n + 1, blk (cla j x s p) k = 0
    --> ⊢ Hits k (Numerics.back (n + 1) x s (p % 8 ^ (n + 1)) / 8) (Numerics.back (n + 1) x s (p % 8 ^ (n + 1)) % 8) (p / 8 ^ (n + 1))
    rw [Numerics.back, if_neg n.succ_ne_zero]; simp only [mod_pow]; rw [pow_succ', ← Nat.div_div_eq_div_mul]
    --> ⊢ Hits k (Numerics.back (n + 1 - 1) (Numerics.bk x s (p % 8)) (ns s (p % 8)) (p / 8 % 8 ^ n) / 8) (Numerics.back (n + 1 - 1) (Numerics.bk x s (p % 8)) (ns s (p % 8)) (p / 8 % 8 ^ n) % 8) (p / 8 / 8 ^ n)
    exact I ((h.bk F).2 (by simpa [cla.eq_1 0] using c 0)) fun j l => by simpa [cla.eq_1 (j + 1)] using c (j + 1) (by omega)

open Classical in
def S1 (t d : ℕ) (P : ℕ → Prop) : ℕ :=
  ∑ b ∈ range (size t d), ∑ j ∈ range 32, if P (32 * (start t d + b) + j) then wk (32 * (start t d + b) + j) else 0
def SS (d : ℕ) (P : ℕ → Prop) := S1 0 d P + S1 1 d P
variable {P Q : ℕ → Prop}
lemma s1_mono (h : ∀ k, P k → Q k) : S1 t d P ≤ S1 t d Q :=
  sum_le_sum fun _ _ => sum_le_sum fun _ _ => by split_ifs with a b; rfl; exact (b (h _ a)).elim; /-> a : ¬P (32 * (start t d + x✝³) + x✝¹);  h✝ : Q (32 * (start t d + x✝³) + x✝¹)  ⊢ 0 ≤ wk (32 * (start t d + x✝³) + x✝¹) -/ all_goals omega
lemma exact_le (h : t < 2) : exact t (p % 8 ^ (8 - 2 * t)) d ≤ S1 t d (Clr (8 - 2 * t) p) := by
  refine le_trans ?_ (s1_mono (P := Clr _ (p % 8 ^ (8 - 2 * t))) fun k c j l => cla_mod l ▸ c j l)
  --> ⊢ exact t (p % 8 ^ (8 - 2 * t)) d ≤ S1 t d (Clr (8 - 2 * t) (p % 8 ^ (8 - 2 * t)))
  generalize p % _ = p
  --> ⊢ exact t p d ≤ S1 t d (Clr (8 - 2 * t) p)
  rw [exact]; split; /-> h✝ : valid p = 0  ⊢ 0 ≤ S1 t d (Clr (8 - 2 * t) p) -/ omega
  --> h✝ : ¬valid p = 0
  --> ⊢ ∑ b ∈ range (size t d), ∑ j ∈ range 32, (fun k => if blk (cla 0 133152 0 p) k = 0 ∧ blk (cla 1 133152 0 p) k = 0 ∧ (blk (cla 2 133152 0 p) k + blk (cla 3 133152 0 p) k + blk (cla 4 133152 0 p) k + blk (cla 5 133152 0 p) k + if t = 0 then blk (cla 6 133152 0 p) k + blk (cla 7 133152 0 p) k else 0) = 0 then wk k else 0) (32 * (start t d + b) + j) ≤ S1 t d (Clr (8 - 2 * t) p)
  refine sum_le_sum fun _ _ => sum_le_sum fun _ _ => ?_
  --> x✝² : x✝³ ∈ range (size t d);  x✝ : x✝¹ ∈ range 32
  --> ⊢ … (32 * (start t d + x✝³) + x✝¹) ≤ if Clr (8 - 2 * t) p (32 * (start t d + x✝³) + x✝¹) then wk (32 * (start t d + x✝³) + x✝¹) else 0
  generalize 32 * _ + _ = k
  --> k : ℕ  ⊢ … k ≤ if Clr (8 - 2 * t) p k then wk k else 0
  beta_reduce; by_cases c : Clr (8 - 2 * t) p k
  --> c : Clr (8 - 2 * t) p k  ⊢ (if … then wk k else 0) ≤ …
  · rw [if_pos c]; /-> ⊢ (if blk (cla 0 133152 0 p) k = 0 ∧ blk (cla 1 133152 0 p) k = 0 ∧ (blk (cla 2 133152 0 p) k + blk (cla 3 133152 0 p) k + blk (cla 4 133152 0 p) k + blk (cla 5 133152 0 p) k + if t = 0 then blk (cla 6 133152 0 p) k + blk (cla 7 133152 0 p) k else 0) = 0 then wk k else 0) ≤ wk k -/ split_ifs <;> omega
  --> c : ¬Clr (8 - 2 * t) p k  ⊢ (if … then wk k else 0) ≤ …
  rw [if_neg c, if_neg (mt (fun e => ?_) c)]
  --> e : blk (cla 0 133152 0 p) k = 0 ∧ blk (cla 1 133152 0 p) k = 0 ∧ (blk (cla 2 133152 0 p) k + blk (cla 3 133152 0 p) k + blk (cla 4 133152 0 p) k + blk (cla 5 133152 0 p) k + if t = 0 then blk (cla 6 133152 0 p) k + blk (cla 7 133152 0 p) k else 0) = 0
  --> ⊢ Clr (8 - 2 * t) p k
  interval_cases t <;> simp only [Clr, Nat.reduceMul, Nat.reduceSub, Nat.forall_lt_succ_right] <;> simp at e <;> simp [e]
lemma corr0_le {c e} (h : t < 2) (l : e < 4096) (H : ∀ k, P k → Clr 3 p k ∧ blk e k = 0 ∧ (blk c k = 0 → Q k)) :
    S1 t d P ≤ S1 t d Q + corr0 t (p % 8 ^ (3 - 2 * t)) (pcc (pid (4096 * c + e)) / 4096) (pcc (pid (4096 * c + e)) % 4096) d := by
  have this (z) : pcc (pid z) = z := by rw [pid]; split; assumption; /-> h✝ : ¬pcc (pix z) = z  ⊢ pcc (15070 + z) = z -/ simp [pcc]
  rw [this, show (4096 * c + e) / 4096 = c by omega, show (4096 * c + e) % 4096 = e by omega, corr0, S1, S1, ← sum_add_distrib]
  refine sum_le_sum fun b _ => ?_
  --> b : ℕ;  x✝ : b ∈ range (size t d)  ⊢ (long)
  rw [ite_eq_right_iff.2 fun z => (sum_eq_zero fun j i => if_neg fun n => n.1 (sum_eq_zero_iff.1 z j i)).symm, ← sum_add_distrib]
  refine sum_le_sum fun _ _ => ?_
  --> x✝ : x✝¹ ∈ range 32  ⊢ (long)
  generalize 32 * _ + _ = k
  --> k : ℕ
  --> ⊢ (if P k then wk k else 0) ≤ (if Q k then wk k else 0) + if blk c k ≠ 0 ∧ blk (cla 0 133152 0 (p % 8 ^ (3 - 2 * t))) k = 0 ∧ (blk e k + if t = 0 then blk (cla 1 133152 0 (p % 8 ^ (3 - 2 * t))) k + blk (cla 2 133152 0 (p % 8 ^ (3 - 2 * t))) k else 0) = 0 then wk k else 0
  by_cases u : P k; swap; /-> u : ¬P k -/ simp [u]
  --> u : P k
  by_cases v : Q k; /-> v : Q k -/ simp [u, v]
  --> v : ¬Q k
  obtain ⟨a, b, c⟩ := H k u
  --> H : ∀ (k : ℕ), P k → Clr 3 p k ∧ blk e k = 0 ∧ (blk c✝ k = 0 → Q k);  x✝² : b✝ ∈ range (size t d)
  --> a : Clr 3 p k;  b : blk e k = 0;  c : blk c✝ k = 0 → Q k
  --> ⊢ (if P k then wk k else 0) ≤ (if Q k then wk k else 0) + if blk c✝ k ≠ 0 ∧ … then wk k else 0
  replace a (j) (l : j < 3 - 2 * t) := (congrArg (blk · k) (cla_mod l)).trans (a j (by omega))
  --> a : ∀ j < 3 - 2 * t, blk (cla j 133152 0 (p % 8 ^ (3 - 2 * t))) k = 0
  rw [if_pos u, if_neg v, if_pos ⟨mt c v, a 0 (by omega), by split; rw [b, a 1, a 2]; all_goals omega⟩, zero_add]
lemma cl_lt : cl x s d < 4096 := by rw [cl]; /-> ⊢ (if loc x = 0 ∨ d < 2 then 0 else 16 * loc x + ty s d) % 4096 < 4096 -/ omega
lemma cla_lt (n) : cla n x s p < 4096 := by fun_induction cla n x s p; exact cl_lt; /-> h✝ : ¬n✝ = 0;  ih1✝ : cla (n✝ - 1) y✝ t✝ (p✝ / 8) < 4096  ⊢ cla (n✝ - 1) y✝ t✝ (p✝ / 8) < 4096 -/ assumption
lemma base_le : base (p % 8 ^ 8) d ≤ SS d (Clr 8 p) := by
  have A (n) (i : 2 < n ∧ n < 7) : S1 1 d (Clr (n + 1) p) ≤ S1 1 d (Clr (n + 2) p) + corr2 n (p % 8 ^ 8) d := by
    rw [corr2, corr1, cla_mod (by omega), cla_mod (by omega), (mod_pow p 7).1]
    --> ⊢ S1 1 d (Clr (n + 1) p) ≤ S1 1 d (Clr (n + 2) p) + corr0 1 (p % 8) (pcc (pid (4096 * cla (n + 1) 133152 0 p + cla n 133152 0 p)) / 4096) (pcc (pid (4096 * cla (n + 1) 133152 0 p + cla n 133152 0 p)) % 4096) d
    exact corr0_le (t := 1) (by simp) (cla_lt _) fun k c =>
      ⟨fun j l => c j (by omega), c n (by omega), fun z => Nat.forall_lt_succ_right.2 ⟨c, z⟩⟩
  have a := A 5; have b := A 6; have c := @exact_le p d 0; have e := @exact_le p d 1
  --> a : 2 < 5 ∧ 5 < 7 → S1 1 d (Clr (5 + 1) p) ≤ S1 1 d (Clr (5 + 2) p) + corr2 5 (p % 8 ^ 8) d
  --> b : 2 < 6 ∧ 6 < 7 → S1 1 d (Clr (6 + 1) p) ≤ S1 1 d (Clr (6 + 2) p) + corr2 6 (p % 8 ^ 8) d
  --> c : 0 < 2 → exact 0 (p % 8 ^ (8 - 2 * 0)) d ≤ S1 0 d (Clr (8 - 2 * 0) p)
  --> e : 1 < 2 → exact 1 (p % 8 ^ (8 - 2 * 1)) d ≤ S1 1 d (Clr (8 - 2 * 1) p)
  rw [base, base1, SS]; split; /-> h✝ : valid (p % 8 ^ 8) = 0  ⊢ 0 ≤ S1 0 d (Clr 8 p) + S1 1 d (Clr 8 p) -/ omega
  --> h✝ : ¬valid (p % 8 ^ 8) = 0
  --> ⊢ exact 0 (p % 8 ^ 8) d + (exact 1 (p % 8 ^ 8 % 262144) d - corr2 5 (p % 8 ^ 8) d - corr2 6 (p % 8 ^ 8) d) ≤ S1 0 d (Clr 8 p) + S1 1 d (Clr 8 p)
  norm_num at a b c e ⊢; /-> a : S1 1 d (Clr 6 p) ≤ S1 1 d (Clr 7 p) + corr2 5 (p % 16777216) d;  b : S1 1 d (Clr 7 p) ≤ S1 1 d (Clr 8 p) + corr2 6 (p % 16777216) d;  c : exact 0 (p % 16777216) d ≤ S1 0 d (Clr 8 p);  e : exact 1 (p % 262144) d ≤ S1 1 d (Clr 6 p)  ⊢ exact 0 (p % 16777216) d + (exact 1 (p % 262144) d - corr2 5 (p % 16777216) d - corr2 6 (p % 16777216) d) ≤ S1 0 d (Clr 8 p) + S1 1 d (Clr 8 p) -/ omega
lemma cs_le (F : Facts) (i : d < 5) {q e} (b : ℕ → ℕ) (l : e < 4096) (h : b d ≤ SS d P)
    (H : ∀ k, P k → Clr 3 q k ∧ blk e k = 0 ∧ (Q k ∨ Hits k x s p)) :
    ∃ a ≤ SS d Q, cs x s p e (qid (q % 512)) (b 0) (b 1) (b 2) (b 3) (b 4) / 4096 ^ d % 4096 = fr a (d + 2) := by
  induction p using Nat.strong_induction_on generalizing x s e b P with | _ p I
  --> I : ∀ m < p, ∀ {x s : ℕ} {P : ℕ → Prop} {e : ℕ} (b : ℕ → ℕ), e < 4096 → b d ≤ SS d P → (∀ (k : ℕ), P k → Clr 3 q k ∧ blk e k = 0 ∧ (Q k ∨ Hits k x s m)) → ∃ a ≤ SS d Q, cs x s m e (qid (q % 512)) (b 0) (b 1) (b 2) (b 3) (b 4) / 4096 ^ d % 4096 = fr a (d + 2)
  rw [cs]; split_ifs with c
  --> c : p % 8 < 2  ⊢ ∃ a ≤ SS d Q, pack (b 0) (b 1) (b 2) (b 3) (b 4) / 4096 ^ d % 4096 = fr a (d + 2)
  · have m (t) := s1_mono (t := t) (d := d) fun k u => (H k u).2.2.resolve_right fun v => (v.bk F).1 c
    --> m : ∀ (t : ℕ), S1 t d P ≤ S1 t d Q
    refine ⟨_, h.trans (add_le_add (m 0) (m 1)), ?_⟩
    --> ⊢ pack (b 0) (b 1) (b 2) (b 3) (b 4) / 4096 ^ d % 4096 = fr (b d) (d + 2)
    have f (d) : fr (b d) (d + 2) < 4096 := by rw [fr]; /-> ⊢ 65536 * (b d * TT (d + 2) / 1073741824) / (1073741824 + b d * TT (d + 2) / 1073741824) % 4096 < 4096 -/ omega
    have := And.intro (f 0) (And.intro (And.intro (f 1) (f 2)) (And.intro (f 3) (f 4)))
    --> this : fr (b 0) (0 + 2) < 4096 ∧ (fr (b 1) (1 + 2) < 4096 ∧ fr (b 2) (2 + 2) < 4096) ∧ fr (b 3) (3 + 2) < 4096 ∧ fr (b 4) (4 + 2) < 4096
    clear * - i this; rw [pack]; /-> ⊢ (fr (b 0) 2 + 4096 * (fr (b 1) 3 + 4096 * (fr (b 2) 4 + 4096 * (fr (b 3) 5 + 4096 * fr (b 4) 6)))) / 4096 ^ d % 4096 = fr (b d) (d + 2) -/ interval_cases d <;> simp only [Nat.reduceAdd] at this ⊢ <;> omega
  --> c : ¬p % 8 < 2  ⊢ (long)
  set c := cl (bk x s (p % 8)) (ns s (p % 8)) (p % 8)
  --> ⊢ ∃ a ≤ SS d Q, cs (bk x s (p % 8)) (ns s (p % 8)) (p / 8) c (qid (q % 512)) (b 0 - corr (pid (4096 * c + e)) (qid (q % 512)) 0) (b 1 - corr (pid (4096 * c + e)) (qid (q % 512)) 1) (b 2 - corr (pid (4096 * c + e)) (qid (q % 512)) 2) (b 3 - corr (pid (4096 * c + e)) (qid (q % 512)) 3) (b 4 - corr (pid (4096 * c + e)) (qid (q % 512)) 4) / 4096 ^ d % 4096 = fr a (d + 2)
  refine I _ (by omega) (P := fun k => P k ∧ blk c k = 0) (fun d => b d - corr _ _ d) cl_lt ?_
    fun k u => ⟨(H k u.1).1, u.2, (H k u.1).2.2.imp_right fun v => (v.bk F).2 u.2⟩
  --> ⊢ b d - corr (pid (4096 * c + e)) (qid (q % 512)) d ≤ SS d fun k => P k ∧ blk c k = 0
  have this (z) : qcc (qid z) = z := by rw [qid]; split; assumption; /-> h✝ : ¬qcc (qix z) = z  ⊢ qcc (187 + z) = z -/ simp [qcc]
  have m (t) (h : t < 2) := corr0_le (d := d) (Q := fun k => P k ∧ blk c k = 0) h l fun k u => ⟨(H k u).1, (H k u).2.1, .intro u⟩
  --> m : ∀ t < 2, S1 t d P ≤ (S1 t d fun k => P k ∧ blk c k = 0) + corr0 t (q % 8 ^ (3 - 2 * t)) (pcc (pid (4096 * c + e)) / 4096) (pcc (pid (4096 * c + e)) % 4096) d
  have u := m 0; have v := m 1
  --> u : 0 < 2 → S1 0 d P ≤ (S1 0 d fun k => P k ∧ blk c k = 0) + corr0 0 (q % 8 ^ (3 - 2 * 0)) (pcc (pid (4096 * c + e)) / 4096) (pcc (pid (4096 * c + e)) % 4096) d
  --> v : 1 < 2 → S1 1 d P ≤ (S1 1 d fun k => P k ∧ blk c k = 0) + corr0 1 (q % 8 ^ (3 - 2 * 1)) (pcc (pid (4096 * c + e)) / 4096) (pcc (pid (4096 * c + e)) % 4096) d
  rw [corr, corr1, this]; norm_num [SS] at u v h ⊢; omega
lemma lo_le (F : Facts) (i : d < 5) (u : p < 8 ^ 20) : ∃ a ≤ SS d (Ok (Rm 0 0 p)), lo p / 4096 ^ d % 4096 = fr a (d + 2) := by
  have T (q) : tail q / 4096 = back 8 133152 0 q ∧ tail q % 4096 = cla 7 133152 0 q := by
    have := @cla_lt 133152 0 q 7; rw [tail]; /-> this : cla 7 133152 0 q < 4096  ⊢ (back 8 133152 0 q * 4096 + cla 7 133152 0 q) / 4096 = back 8 133152 0 q ∧ (back 8 133152 0 q * 4096 + cla 7 133152 0 q) % 4096 = cla 7 133152 0 q -/ omega
  rw [lo, (T _).1, (T _).2, Nat.mod_mod_of_dvd p (by simp), show 16777216 = 8 ^ 8 from rfl, cla_mod (by simp)]
  --> ⊢ ∃ a ≤ SS d (Ok (Rm 0 0 p)), cs (back 8 133152 0 (p % 8 ^ 8) / 8) (back 8 133152 0 (p % 8 ^ 8) % 8) (p / 8 ^ 8) (cla 7 133152 0 p) (qid (p % 512)) (base (p % 8 ^ 8) 0) (base (p % 8 ^ 8) 1) (base (p % 8 ^ 8) 2) (base (p % 8 ^ 8) 3) (base (p % 8 ^ 8) 4) / 4096 ^ d % 4096 = fr a (d + 2)
  exact cs_le F i (base _) (cla_lt 7) base_le fun k c => ⟨fun j l => c j (by omega), c 7 (by simp),
    or_iff_not_imp_left.2 fun n => Hits.back F ⟨⟨by simp, 20, u, by simp [Inn]⟩, by rwa [cd_zero]⟩ 8 c⟩

lemma ss_le (F : Facts) (X : Model tn) (i : d < 5) (R) : SS d (Ok R) = 0 ∨
    ed 0 (d + 2) ∉ R ∧ SS d (Ok R) ≤ 2 ^ 40 * X.G (Fan 0 0 (d + 2 + 1) ∪ R) (dir (d + 2)) 0 := by
  classical
  let k (i : Σ _ : ℕ, ℕ × ℕ) := 32 * (start i.1 d + i.2.1) + i.2.2
  have e : SS d (Ok R) = ∑ i ∈ (range 2).sigma fun t => range (size t d) ×ˢ range 32 with Ok R (k i), wk (k i) := by
    rw [sum_filter, sum_sigma, sum_range_succ, sum_range_one, sum_product, sum_product]; /-> ⊢ SS d (Ok R) = (∑ x ∈ range (size 0 d), ∑ y ∈ range 32, if Ok R (k ⟨0, (x, y)⟩) then wk (k ⟨0, (x, y)⟩) else 0) + ∑ x ∈ range (size 1 d), ∑ y ∈ range 32, if Ok R (k ⟨1, (x, y)⟩) then wk (k ⟨1, (x, y)⟩) else 0 -/ rfl
  generalize E : filter (fun i => Ok R (k i)) _ = C at e
  --> C : Finset ((_ : ℕ) × ℕ × ℕ)
  --> E : {i ∈ (range 2).sigma fun t => range (size t d) ×ˢ range 32 | Ok R (k i)} = C
  --> e : SS d (Ok R) = ∑ i ∈ C, wk (k i)
  have A (a) (m : a ∈ C) : Ok R (k a) ∧ a.1 < 2 ∧ a.2.2 < 32 ∧ code (k a) % 8 = d + 2 ∧ find (code (k a)) = 64 * a.2.1 + 2 * a.2.2 + a.1 := by
    simp only [← E, mem_filter, mem_sigma, mem_product, mem_range] at m
    --> m : (a.fst < 2 ∧ a.snd.1 < size a.fst d ∧ a.snd.2 < 32) ∧ Ok R (k a)
    exact ⟨m.2, m.1.1, m.1.2.2, F.2.2.2.2.1 d i _ m.1.1 _ m.1.2.1 _ m.1.2.2⟩
  clear E; clear_value k
  rw [e]; refine or_iff_not_imp_left.2 fun n => ?_
  --> n : ¬∑ i ∈ C, wk (k i) = 0
  --> ⊢ ed 0 (d + 2) ∉ R ∧ ↑(∑ i ∈ C, wk (k i)) ≤ 2 ^ 40 * X.G (Fan 0 0 (d + 2 + 1) ∪ R) (dir (d + 2)) 0
  obtain ⟨a, m, n⟩ := exists_ne_zero_of_sum_ne_zero n
  --> a : (_ : ℕ) × ℕ × ℕ;  m : a ∈ C;  n : wk (k a) ≠ 0
  simp only [wk, A a m, ad_zero, ite_ne_left_iff, not_or, not_not] at n
  --> n : (miss 133152 (d + 2) (k a) = 0 ∧ ¬loc (mv 133152 (d + 2)) = 0) ∧ 0 ≠ wt 19 (mv 133152 (d + 2)) (ns 0 (d + 2)) (d + 2) (code (k a) / 8) (k a)
  have D : Dom 133152 := ⟨by simp, fun z => by simp [miss, z] at n⟩
  obtain ⟨v, w, -⟩ := D.next F (s := 0) (p := 0) (d := d + 2) (by simp) (by simp) (by omega) (by simp)
  --> v : cd (mv 133152 (ad 0 (d + 2))) = cd 133152 + dir (ad 0 (d + 2))
  --> w : mv 133152 (ad 0 (d + 2)) < 262144
  refine ⟨cd_zero ▸ (A a m).1 _ D _ (by omega) (by simp) n.1.1, ?_⟩
  --> ⊢ ↑(∑ i ∈ C, wk (k i)) ≤ 2 ^ 40 * X.G (Fan 0 0 (d + 2 + 1) ∪ R) (dir (d + 2)) 0
  have W := wt_sum F X R (fun i => code (k i) / 8) k C (fun a i b j e => ?_) (fun a m => (A a m).1) 19 (p := 8 * 0 + (d + 2))
    ⟨w, by simpa using n.1.2⟩ (frames 0 (by simp) (d + 2) (by omega) (by simp)).2.2.1 (by omega)
  swap
  --> m : a✝ ∈ C
  --> n : (miss 133152 (d + 2) (k a✝) = 0 ∧ ¬loc (mv 133152 (d + 2)) = 0) ∧ 0 ≠ wt 19 (mv 133152 (d + 2)) (ns 0 (d + 2)) (d + 2) (code (k a✝) / 8) (k a✝)
  --> i : a ∈ ↑C;  b : (_ : ℕ) × ℕ × ℕ;  j : b ∈ ↑C
  --> e : (fun i => code (k i) / 8) a = (fun i => code (k i) / 8) b  ⊢ a = b
  · have u := (A a i).2; have v := (A b j).2
    --> u : a.fst < 2 ∧ a.snd.2 < 32 ∧ code (k a) % 8 = d + 2 ∧ find (code (k a)) = 64 * a.snd.1 + 2 * a.snd.2 + a.fst
    --> v : b.fst < 2 ∧ b.snd.2 < 32 ∧ code (k b) % 8 = d + 2 ∧ find (code (k b)) = 64 * b.snd.1 + 2 * b.snd.2 + b.fst
    rw [show code (k a) = code (k b) by simp only at e; omega] at u
    --> u : a.fst < 2 ∧ a.snd.2 < 32 ∧ code (k b) % 8 = d + 2 ∧ find (code (k b)) = 64 * a.snd.1 + 2 * a.snd.2 + a.fst
    obtain ⟨_, _, _⟩ := a; obtain ⟨_, _, _⟩ := b; simp at u v ⊢; omega
  --> W : ∑ i ∈ C, ↑(wt 19 (mv 133152 (ad 0 (d + 2))) (ns 0 (d + 2)) (8 * 0 + (d + 2)) (code (k i) / 8) (k i)) ≤ 2 ^ 40 * X.G (AA (R ∪ Bd) (cd (mv 133152 (ad 0 (d + 2)))) (ns 0 (d + 2)) (8 * 0 + (d + 2)) 2) (cd (mv 133152 (ad 0 (d + 2)))) 0
  rw [v, aa_fwd (by simp) (by omega) (by simp), ← Nat.cast_sum] at W
  --> W : ↑(∑ x ∈ C, wt 19 (mv 133152 (ad 0 (d + 2))) (ns 0 (d + 2)) (8 * 0 + (d + 2)) (code (k x) / 8) (k x)) ≤ 2 ^ 40 * X.G (AA (R ∪ Bd) (cd 133152) 0 0 (d + 2 + 1)) (cd 133152 + dir (ad 0 (d + 2))) 0
  simp only [mul_zero, zero_add, cd_zero, ad_zero] at W
  --> W : ↑(∑ x ∈ C, wt 19 (mv 133152 (d + 2)) (ns 0 (d + 2)) (d + 2) (code (k x) / 8) (k x)) ≤ 2 ^ 40 * X.G (AA (R ∪ Bd) 0 0 0 (d + 2 + 1)) (dir (d + 2)) 0
  refine (Nat.cast_le.2 (sum_le_sum fun a m => ?_)).trans (W.trans (mul_le_mul_of_nonneg_left ((X.g 0).anti _ ?_) (by simp)))
  --> m✝ : a✝ ∈ C
  --> n : (miss 133152 (d + 2) (k a✝) = 0 ∧ ¬loc (mv 133152 (d + 2)) = 0) ∧ 0 ≠ wt 19 (mv 133152 (d + 2)) (ns 0 (d + 2)) (d + 2) (code (k a✝) / 8) (k a✝)
  --> ⊢ wk (k a) ≤ wt 19 (mv 133152 (d + 2)) (ns 0 (d + 2)) (d + 2) (code (k a) / 8) (k a)
  · simp only [wk, A a m, ad_zero]; /-> ⊢ (if miss 133152 (d + 2) (k a) ≠ 0 ∨ loc (mv 133152 (d + 2)) = 0 then 0 else …) ≤ wt 19 (mv 133152 (d + 2)) (ns 0 (d + 2)) (d + 2) (code (k a) / 8) (k a) -/ split <;> omega
  --> ⊢ Fan 0 0 (d + 2 + 1) ∪ R ⊆ AA (R ∪ Bd) 0 0 0 (d + 2 + 1)
  · exact fun _ m => m.elim (.inr ∘ .inl) (.inl ∘ .inl)

lemma lo_ok (F : Facts) (X : Model tn) (i : d < 5) (u : p < 8 ^ 20) : lo p / 4096 ^ d % 4096 = 0 ∨ ed 0 (d + 2) ∉ Rm 0 0 p ∧
    65536 ≤ (65536 - lo p / 4096 ^ d % 4096 : ℕ) * (1 + tn ((d + 2) / 2 - 1) * X.G (AA ∅ 0 0 p (d + 2 + 1)) 0 (dir (d + 2))) := by
  obtain ⟨a, l, e⟩ := lo_le F i u
  --> a : ℕ;  l : a ≤ SS d (Ok (Rm 0 0 p));  e : lo p / 4096 ^ d % 4096 = fr a (d + 2)
  refine (ss_le F X i (Rm 0 0 p)).imp (fun z => by simp [e, fr, show a = 0 by omega]) (And.imp_right fun z => ?_)
  --> z : ↑(SS d (Ok (Rm 0 0 p))) ≤ 2 ^ 40 * X.G (Fan 0 0 (d + 2 + 1) ∪ Rm 0 0 p) (dir (d + 2)) 0
  --> ⊢ 65536 ≤ ↑(65536 - lo p / 4096 ^ d % 4096) * (1 + tn ((d + 2) / 2 - 1) * X.G (AA ∅ 0 0 p (d + 2 + 1)) 0 (dir (d + 2)))
  rw [Nat.cast_sub (by omega), AA, Set.empty_union, X.symm]
  --> ⊢ 65536 ≤ (↑65536 - ↑(lo p / 4096 ^ d % 4096)) * (1 + tn ((d + 2) / 2 - 1) * X.G (Fan 0 0 (d + 2 + 1) ∪ Rm 0 0 p) (dir (d + 2)) 0)
  have g := ((X.g 0).mem (Fan 0 0 (d + 2 + 1) ∪ Rm 0 0 p) (dir (d + 2))).1
  --> g : 0 ≤ X.G (Fan 0 0 (d + 2 + 1) ∪ Rm 0 0 p) (dir (d + 2)) 0
  have f : (lo p / 4096 ^ d % 4096 : ℕ) ≤ (65536 : ℝ) := by norm_cast; /-> ⊢ lo p / 4096 ^ d % 4096 ≤ 65536 -/ omega
  have h := (Nat.cast_le (α := ℝ)).2 (Nat.mul_le_of_le_div _ _ _ ((e.trans (fr.eq_1 ..)).trans_le (Nat.mod_le _ _)))
  --> h : ↑(lo p / 4096 ^ d % 4096 * (1073741824 + a * TT (d + 2) / 1073741824)) ≤ ↑(65536 * (a * TT (d + 2) / 1073741824))
  generalize X.G _ _ _ = γ at z g
  --> γ : ℝ;  z : ↑(SS d (Ok (Rm 0 0 p))) ≤ 2 ^ 40 * γ;  g : 0 ≤ γ
  --> ⊢ 65536 ≤ (↑65536 - ↑(lo p / 4096 ^ d % 4096)) * (1 + tn ((d + 2) / 2 - 1) * γ)
  generalize _ % 4096 = w at f h
  --> w : ℕ;  f : ↑w ≤ 65536
  --> h : ↑(w * (1073741824 + a * TT (d + 2) / 1073741824)) ≤ ↑(65536 * (a * TT (d + 2) / 1073741824))
  --> ⊢ 65536 ≤ (↑65536 - ↑w) * (1 + tn ((d + 2) / 2 - 1) * γ)
  have : (a * TT (d + 2) / 1073741824 : ℕ) ≤ 2 ^ 30 * tn ((d + 2) / 2 - 1) * γ := by
    grw [Nat.cast_div_le, l, Nat.cast_mul, z, TT_eq]; push_cast; /-> ⊢ 2 ^ 40 * γ * (1048576 * tn ((d + 2) / 2 - 1)) / 1073741824 ≤ 2 ^ 30 * tn ((d + 2) / 2 - 1) * γ -/ linarith only
  push_cast at h ⊢; /-> h : ↑w * (1073741824 + ↑(a * TT (d + 2) / 1073741824)) ≤ 65536 * ↑(a * TT (d + 2) / 1073741824)  ⊢ 65536 ≤ (65536 - ↑w) * (1 + tn ((d + 2) / 2 - 1) * γ) -/ nlinarith only [h, f, this]
end Ising

end
end

section -- I.Auto

/-! The vector on the automaton forces the magnetisation to vanish. -/
noncomputable section
namespace Ising
open Problem Numerics
variable {p d : ℕ} (F : Facts) (X : Model tn) {l : ℝ} (L : 0 ≤ l)
  (H : ∀ (X : Model tn) j, j ≠ 0 ∧ j < NN → X.M (Rm 0 0 (word20 j)) 0 ≤ l * phi j)
def Up (l : ℝ) (p d v : ℕ) := 2 ^ 20 * X.M (AA ∅ 0 0 p d) 0 ≤ l * v
attribute [local irreducible] word20 phi nxt NN lo
include F
section
include L H
lemma up_step {j v} (U : p < 8 ^ 20) (i : d < 8) (k : 2 ≤ d) (a : arm p d j ≠ 0) (h : Up X l p (d + 1) v) :
    Up X l p d (v + TT d * phi j) ∧ (ed 0 d ∉ Rm 0 0 p →
    2 ^ 20 * (X.M (AA ∅ 0 0 p d) 0 * (1 + tn (d / 2 - 1) * X.G (AA ∅ 0 0 p (d + 1)) 0 (dir d))) ≤ l * (v + TT d * phi j : ℕ)) := by
  have z : 0 < 8 := by simp
  have m := aa_mem (x := 0) (R := ∅) (p := p) z i k
  --> m : ed 0 (ad 0 d) ∈ AA ∅ 0 0 p d ↔ ed 0 (ad 0 d) ∈ ∅ ∨ ed 0 (ad 0 d) ∈ Rm 0 0 p
  have E := X.m.next (x := 0) (R := ∅) (p := p) z i k
  --> E : ed 0 (ad 0 d) ∉ AA ∅ 0 0 p d → X.M (AA ∅ 0 0 p d) 0 * (1 + tn (d / 2 - 1) * X.G (AA ∅ 0 0 p (d + 1)) 0 (0 + dir (ad 0 d))) = X.M (AA ∅ 0 0 p (d + 1)) 0 + tn (d / 2 - 1) * X.M (AA ∅ 0 0 p (d + 1)) (0 + dir (ad 0 d))
  simp only [ad_zero, Set.notMem_empty, false_or, zero_add] at m E
  --> m : ed 0 d ∈ AA ∅ 0 0 p d ↔ ed 0 d ∈ Rm 0 0 p
  --> E : ed 0 d ∉ AA ∅ 0 0 p d → X.M (AA ∅ 0 0 p d) 0 * (1 + tn (d / 2 - 1) * X.G (AA ∅ 0 0 p (d + 1)) 0 (dir d)) = X.M (AA ∅ 0 0 p (d + 1)) 0 + tn (d / 2 - 1) * X.M (AA ∅ 0 0 p (d + 1)) (dir d)
  refine (and_iff_right_of_imp fun c => ?_).2 fun n => ?_
  --> c : ed 0 d ∉ Rm 0 0 p → 2 ^ 20 * (X.M (AA ∅ 0 0 p d) 0 * (1 + tn (d / 2 - 1) * X.G (AA ∅ 0 0 p (d + 1)) 0 (dir d))) ≤ l * ↑(v + TT d * phi j)
  --> ⊢ Up X l p d (v + TT d * phi j)
  · by_cases n : ed 0 d ∈ Rm 0 0 p
    --> n : ed 0 d ∈ Rm 0 0 p
    · rw [Up, aa_succ z i k, ad_zero, Set.insert_eq_of_mem (m.2 n)] at h
      --> h : 2 ^ 20 * X.M (AA ∅ 0 0 p d) 0 ≤ l * ↑v
      exact h.trans (by gcongr; /-> ⊢ v ≤ v + TT d * phi j -/ omega)
    --> n : ed 0 d ∉ Rm 0 0 p
    rw [Up]; linarith [c n, mul_nonneg (X.m.mem (AA ∅ 0 0 p d) 0).1
      (mul_nonneg (tn_nn (d / 2 - 1)) ((X.g (dir d)).mem (AA ∅ 0 0 p (d + 1)) 0).1)]
  --> n : ed 0 d ∉ Rm 0 0 p
  --> ⊢ 2 ^ 20 * (X.M (AA ∅ 0 0 p d) 0 * (1 + tn (d / 2 - 1) * X.G (AA ∅ 0 0 p (d + 1)) 0 (dir d))) ≤ l * ↑(v + TT d * phi j)
  rw [arm] at a; split_ifs at a with u w
  --> u : j = 0;  a : gone 133152 0 p d ≠ 0
  · refine (n ?_).elim
    --> ⊢ ed 0 d ∈ Rm 0 0 p
    rw [gone, ad_zero, mem_iff ⟨z, 20, U, by simp [Inn]⟩ i k (Inn.mv (n := 0) (by simp [Inn]) i k).2] at a
    --> a : ed (cd 133152) d ∈ Rm (cd 133152) 0 p
    rwa [cd_zero] at a
  swap; /-> u : ¬j = 0;  w : ¬j < NN;  a : 0 ≠ 0 -/ omega
  --> u : ¬j = 0;  w : j < NN;  a : subw 0 0 (word20 j) (8 * p + d) ≠ 0
  have f := (frames 0 z d i k).2.2.1
  --> f : ns 0 d < 8
  obtain ⟨Y, e⟩ := X.map (u := tn) (dir d) (sg (ns 0 d) * ·) (ad (ns 0 d))
    (fun x => by ext i; simp only [Pi.mul_apply, sg]; split <;> simp) (mul_add _)
    fun a i j => by simp [frames _ f a i j, dir_ad _ f a i j]
  --> Y : Model tn
  --> e : ∀ (R : Set Site) (x : Site), Y.M R x = X.M ((fun x => dir d + dir d + sg (ns 0 d) * x) '' R) (dir d + sg (ns 0 d) * x)
  have : X.M (AA ∅ 0 0 p (d + 1)) (dir d) ≤ l * phi j := by
    refine le_trans ?_ (H Y j ⟨u, w⟩)
    --> ⊢ X.M (AA ∅ 0 0 p (d + 1)) (dir d) ≤ Y.M (Rm 0 0 (word20 j)) 0
    rw [e, mul_zero, add_zero, ← aa_fwd z i k, aa_two f]
    --> ⊢ X.M (∅ ∪ Rm (0 + dir (ad 0 d)) (ns 0 d) (8 * p + d)) (dir d) ≤ X.M ((fun x => dir d + dir d + sg (ns 0 d) * x) '' Rm 0 0 (word20 j)) (dir d)
    exact X.m.anti _ (Set.image_subset_iff.2 fun m c => by simpa using rm_map (dir d) f z m (rm_sub z z a c))
  rw [E (mt m.1 n)]; push_cast [TT_eq, Up] at h ⊢
  --> h : 2 ^ 20 * X.M (AA ∅ 0 0 p (d + 1)) 0 ≤ l * ↑v
  --> ⊢ 2 ^ 20 * (X.M (AA ∅ 0 0 p (d + 1)) 0 + tn (d / 2 - 1) * X.M (AA ∅ 0 0 p (d + 1)) (dir d)) ≤ l * (↑v + 1048576 * tn (d / 2 - 1) * ↑(phi j))
  linarith only [h, mul_le_mul_of_nonneg_left this (tn_nn (d / 2 - 1))]
lemma up_val {i} (n : i < NN) : 2 ^ 20 * X.M (Rm 0 0 (word20 i)) 0 ≤
    l * val (pk i) (phi (nxt i 0)) (phi (nxt i 1)) (phi (nxt i 2)) (phi (nxt i 3)) (phi (nxt i 4)) (phi (nxt i 5)) := by
  obtain ⟨U, a⟩ := F.2.2.2.2.2.2.2.1 i n
  --> U : word20 i < 1152921504606846976;  a : ∀ d < 6, arm (word20 i) (d + 2) (nxt i d) ≠ 0
  rw [pk]; generalize word20 i = p at U a
  --> p : ℕ;  U : p < 1152921504606846976;  a : ∀ d < 6, arm p (d + 2) (nxt i d) ≠ 0
  --> ⊢ 2 ^ 20 * X.M (Rm 0 0 p) 0 ≤ l * ↑(val (lo p) (phi (nxt i 0)) (phi (nxt i 1)) (phi (nxt i 2)) (phi (nxt i 3)) (phi (nxt i 4)) (phi (nxt i 5)))
  have S (d) (j : d < 6) {v} := up_step F X L H (v := v) U (by omega) (by omega) (a d j)
  --> S : ∀ d < 6, ∀ {v : ℕ}, Up X l p (d + 2 + 1) v → Up X l p (d + 2) (v + TT (d + 2) * phi (nxt i d)) ∧ (ed 0 (d + 2) ∉ Rm 0 0 p → 2 ^ 20 * (X.M (AA ∅ 0 0 p (d + 2)) 0 * (1 + tn ((d + 2) / 2 - 1) * X.G (AA ∅ 0 0 p (d + 2 + 1)) 0 (dir (d + 2)))) ≤ l * ↑(v + TT (d + 2) * phi (nxt i d)))
  have T (d) {v} (h : Up X l p (d + 2 + 1) v) (j : d < 5 := by decide) :
      Up X l p (d + 2) (st (v + TT (d + 2) * phi (nxt i d)) (lo p / 4096 ^ d)) := by
    obtain ⟨u, w⟩ := S d (by omega) h
    --> u : Up X l p (d + 2) (v + TT (d + 2) * phi (nxt i d))
    --> w : ed 0 (d + 2) ∉ Rm 0 0 p → 2 ^ 20 * (X.M (AA ∅ 0 0 p (d + 2)) 0 * (1 + tn ((d + 2) / 2 - 1) * X.G (AA ∅ 0 0 p (d + 2 + 1)) 0 (dir (d + 2)))) ≤ l * ↑(v + TT (d + 2) * phi (nxt i d))
    rw [Up, st, Nat.cast_succ]; grw [← div_up]
    --> ⊢ 2 ^ 20 * X.M (AA ∅ 0 0 p (d + 2)) 0 ≤ l * (↑((v + TT (d + 2) * phi (nxt i d)) * (65536 - lo p / 4096 ^ d % 4096)) / ↑65536)
    generalize v + _ = v at u w
    --> h : Up X l p (d + 2 + 1) v✝;  u : Up X l p (d + 2) v;  w : ed 0 (d + 2) ∉ Rm 0 0 p → … ≤ l * ↑v
    --> ⊢ 2 ^ 20 * X.M (AA ∅ 0 0 p (d + 2)) 0 ≤ l * (↑(v * (65536 - lo p / 4096 ^ d % 4096)) / ↑65536)
    rw [Nat.cast_mul]
    --> ⊢ 2 ^ 20 * X.M (AA ∅ 0 0 p (d + 2)) 0 ≤ l * (↑v * ↑(65536 - lo p / 4096 ^ d % 4096) / ↑65536)
    obtain z | ⟨z, e⟩ := lo_ok F X j U
    --> z : lo p / 4096 ^ d % 4096 = 0
    · simpa [z, Up] using u
    --> z : ed 0 (d + 2) ∉ Rm 0 0 p
    --> e : 65536 ≤ ↑(65536 - lo p / 4096 ^ d % 4096) * (1 + tn ((d + 2) / 2 - 1) * X.G (AA ∅ 0 0 p (d + 2 + 1)) 0 (dir (d + 2)))
    generalize (65536 - _ : ℕ) = c at e
    --> c : ℕ;  e : 65536 ≤ ↑c * (1 + tn ((d + 2) / 2 - 1) * X.G (AA ∅ 0 0 p (d + 2 + 1)) 0 (dir (d + 2)))
    --> ⊢ 2 ^ 20 * X.M (AA ∅ 0 0 p (d + 2)) 0 ≤ l * (↑v * ↑c / ↑65536)
    have := (X.m.mem (AA ∅ 0 0 p (d + 2)) 0).1
    --> this : 0 ≤ X.M (AA ∅ 0 0 p (d + 2)) 0
    push_cast; /-> ⊢ 2 ^ 20 * X.M (AA ∅ 0 0 p (d + 2)) 0 ≤ l * (↑v * ↑c / 65536) -/ linear_combination c / 65536 * w z + 16 * X.M (AA ∅ 0 0 p (d + 2)) 0 * e
  have := T 0 (T 1 (T 2 (T 3 (T 4 (S 5 (by simp) (v := 0) (by rw [Up, X.m.last] <;> simp)).1))))
  --> this : Up X l p (0 + 2) (st (st (st (st (st (0 + TT (5 + 2) * phi (nxt i 5) + TT (4 + 2) * phi (nxt i 4)) (lo p / 4096 ^ 4) + TT (3 + 2) * phi (nxt i 3)) (lo p / 4096 ^ 3) + TT (2 + 2) * phi (nxt i 2)) (lo p / 4096 ^ 2) + TT (1 + 2) * phi (nxt i 1)) (lo p / 4096 ^ 1) + TT (0 + 2) * phi (nxt i 0)) (lo p / 4096 ^ 0))
  simpa only [Up, aa_two (show 0 < 8 by simp), Set.empty_union, val, T0, T1, T2, TT, Nat.reduceAdd, Nat.reduceDiv,
    Nat.reduceSub, Nat.reducePow, zero_add, Nat.div_one] using this
end

theorem no_order : X.M ∅ 0 ≤ 0 := by
  have A {j} (h : j ≠ 0 ∧ j < NN) := (F.2.2.2.2.2.2.1 j h.2).resolve_left h.1
  --> A : ∀ {j : ℕ}, j ≠ 0 ∧ j < NN → val (pk j) (phi (nxt j 0)) (phi (nxt j 1)) (phi (nxt j 2)) (phi (nxt j 3)) (phi (nxt j 4)) (phi (nxt j 5)) < 1048576 * phi j
  have B := contract (ι := Model tn × ℕ) (fun (_, j) => j ≠ 0 ∧ j < NN) (fun (X, j) => 2 ^ 20 * X.M (Rm 0 0 (word20 j)) 0)
    (fun (_, j) => (1048576 * phi j : ℕ)) (2 ^ 36) 0 le_rfl (fun (X, j) h => ?_) fun l L H (X, j) h => ?_
  --> B : ∀ (i : Model tn × ℕ), (match i with | (fst, j) => j ≠ 0 ∧ j < NN) → (match i with | (X, j) => 2 ^ 20 * X.M (Rm 0 0 (word20 j)) 0) ≤ 0 * match i with | (fst, j) => ↑(1048576 * phi j)
  · have := up_val F X le_rfl (fun X j h => by have := B (X, j) h; simp only at this; linarith) F.2.2.2.2.2.1.2
    --> this : 2 ^ 20 * X.M (Rm 0 0 (word20 0)) 0 ≤ 0 * ↑(val (pk 0) (phi (nxt 0 0)) (phi (nxt 0 1)) (phi (nxt 0 2)) (phi (nxt 0 3)) (phi (nxt 0 4)) (phi (nxt 0 5)))
    rw [F.2.2.2.2.2.1.1, Rm, if_pos (by simp)] at this; /-> this : 2 ^ 20 * X.M ∅ 0 ≤ … -/ linarith
  --> x✝ : Model tn × ℕ;  j : ℕ;  h : match (X, j) with | (fst, j) => j ≠ 0 ∧ j < NN
  --> ⊢ (match (X, j) with | (X, j) => 2 ^ 20 * X.M (Rm 0 0 (word20 j)) 0) ≤ 2 ^ 36 ∧ (1 ≤ match (X, j) with | (fst, j) => ↑(1048576 * phi j)) ∧ (match (X, j) with | (fst, j) => ↑(1048576 * phi j)) ≤ 2 ^ 36
  · have := A h
    --> this : val (pk j) (phi (nxt j 0)) (phi (nxt j 1)) (phi (nxt j 2)) (phi (nxt j 3)) (phi (nxt j 4)) (phi (nxt j 5)) < 1048576 * phi j
    have : phi j < 65536 := by rw [phi]; /-> ⊢ lane (vec (j / 4)) j % 65536 < 65536 -/ exact Nat.mod_lt _ (by simp)
    simp only; /-> ⊢ 2 ^ 20 * X.M (Rm 0 0 (word20 j)) 0 ≤ 2 ^ 36 ∧ 1 ≤ ↑(1048576 * phi j) ∧ ↑(1048576 * phi j) ≤ 2 ^ 36 -/ exact ⟨by linarith [(X.m.mem (Rm 0 0 (word20 j)) 0).2], by norm_cast; /-> ⊢ 1 ≤ 1048576 * phi j ∧ 1048576 * phi j ≤ 2 ^ 36 -/ omega⟩
  --> l : ℝ;  L : l ≥ 0
  --> H : ∀ (i : Model tn × ℕ), (match i with | (fst, j) => j ≠ 0 ∧ j < NN) → (match i with | (X, j) => 2 ^ 20 * X.M (Rm 0 0 (word20 j)) 0) ≤ l * match i with | (fst, j) => ↑(1048576 * phi j)
  --> x✝ : Model tn × ℕ;  j : ℕ;  h : match (X, j) with | (fst, j) => j ≠ 0 ∧ j < NN
  --> ⊢ (match (X, j) with | (X, j) => 2 ^ 20 * X.M (Rm 0 0 (word20 j)) 0) ≤ l * ((match (X, j) with | (fst, j) => ↑(1048576 * phi j)) - 1)
  · exact (up_val F X (l := l) L (fun X j h => by have := H (X, j) h; push_cast at this; linarith) h.2).trans
      (mul_le_mul_of_nonneg_left (le_sub_iff_add_le.2 ((Nat.cast_succ _).ge.trans (Nat.cast_le.2 (A h)))) L)

theorem lower_facts {β : ℝ} (b : β ∈ Set.Icc 0 1)
    (h : ∀ k : ℕ, k < 3 → 1 - 2 / (Real.exp (2 * β * (1 / 2 + k / 4)) + 1) ≤ tau3 k / 1048576 ∧ tau3 k < 1048576) : Lower β := by
  refine lower_of (t := fun k => tn (2 - k)) b (fun i => ?_) fun X => ?_
  --> i : Fin 3  ⊢ tau β i ≤ tn (2 - ↑i) ∧ tn (2 - ↑i) < 1
  · obtain ⟨u, v⟩ := h (2 - i) (by omega)
    --> u : 1 - 2 / (Real.exp (2 * β * (1 / 2 + ↑(2 - ↑i) / 4)) + 1) ≤ ↑(tau3 (2 - ↑i)) / 1048576
    --> v : tau3 (2 - ↑i) < 1048576
    refine ⟨le_of_eq_of_le ?_ u, (div_lt_one (by simp)).2 (mod_cast v)⟩
    --> ⊢ tau β i = 1 - 2 / (Real.exp (2 * β * (1 / 2 + ↑(2 - ↑i) / 4)) + 1)
    fin_cases i <;> norm_num [tau, coupling]
  --> X : Model fun k => tn (2 - k)  ⊢ X.M ∅ 0 ≤ 0
  obtain ⟨Y, e⟩ := X.map (u := tn) 0 (fun x i => x i.rev) (fun a => a + 8 - a / 2 * 4) (fun x => by simp) (fun _ _ => rfl)
    fun a i j => by interval_cases a <;> exact ⟨by simp, by simp, rfl, by decide, rfl⟩
  --> Y : Model tn
  --> e : ∀ (R : Set Site) (x : Site), Y.M R x = X.M ((fun x => 0 + 0 + fun i => x i.rev) '' R) (0 + fun i => x i.rev)
  have := no_order F Y
  --> this : Y.M ∅ 0 ≤ 0
  rwa [e, Set.image_empty] at this
end Ising

end
end

theorem main : Facts → Lower (0.29382) :=
  fun F => Ising.lower_facts F (by norm_num) F.1
```

## Numerical facts for the upper bound

These assertions were checked in ball arithmetic. The proof assumes them, as the proposition `Facts` about exact real numbers, with their definitions in the namespace `Numerics`. A body of `...` stands for an array in the certificate.

```python
bits = 192
NT = 3800
NR = 6
def kk(i: Nat) -> Real:
    return 0.3475 if i == 0 else (0.2535 if i == 1 else 0.1625)
def tt(j: Nat) -> Real:
    return 1.01 ** j - 1
# exp(-t q) <= sum of coef(t, m) (1 - q)^deg(t, m) over m < cnt(t), plus rest(t)
def below(t: Real, b: Nat, n: Nat) -> Nat:
    return n if b == 0 else below(t, b - 1, n + 2 ** (b - 1) if n + 2 ** (b - 1) < t else n)
def cnt(t: Real) -> Nat:
    return below(t + 12 * sqrt(t) + 30.5, 14, 0)
def deg(t: Real) -> Nat:
    return below(t - 15 - 3 * log(t), 60, 0)
def bin0(n: Nat, a: Nat) -> Real:
    return choose(2 * n, n + a) / real(4) ** n
@table(12000, NR + 1)
def bin1(n: Nat, a: Nat) -> Real:
    return (bin0(n, a) - bin0(0, a)) / factorial(n)
def mom(t: Real, a: Nat) -> Real:
    return bin0(0, a) + exp(-t) * sum(t ** m * bin1(m, a) for m in range(cnt(t))) if t < 10000 else bin0(deg(t), a) + exp(deg(t) - t) * bin0(0, a)
@table(3, NT + 1, NR + 1)
def m0(i: Nat, j: Nat, a: Nat) -> Real:
    return mom(tt(j) * kk(i), a)
def m1(d: Nat, i: Nat, j: Nat, a: Nat) -> Real:
    return (2 * m0(i, j, a) - m0(i, j, a + 1) - m0(i, j, 1 if a == 0 else a - 1)) / 4 if i == d else m0(i, j, a)
def m3(d: Nat, j: Nat, a: Nat, b: Nat, c: Nat) -> Real:
    return m1(d, 0, j, a) * m1(d, 1, j, b) * m1(d, 2, j, c)
@table(3, NR, NR, NR)
def CC(d: Nat, a: Nat, b: Nat, c: Nat) -> Real:
    return kk(d) ** 2 / 4 * sum((tt(j + 1) ** 2 - tt(j) ** 2) / 4 * (m3(d, j, a, b, c) + m3(d, j + 1, a, b, c)) for j in range(NT))
assert 20000000000000000 <= tt(NT)
assert abs(CC(0,0,0,0) - 0.13321) < 0.00003
assert abs(CC(0,1,0,0) - 0.01010) < 0.00003
assert abs(CC(0,0,1,0) - 0.06331) < 0.00003
assert abs(CC(0,0,0,1) - 0.05159) < 0.00003
assert abs(CC(1,0,0,0) - 0.08783) < 0.00003
assert abs(CC(1,1,0,0) - 0.05063) < 0.00003
assert abs(CC(1,0,1,0) - 0.00296) < 0.00003
assert abs(CC(1,0,0,1) - 0.03675) < 0.00003
assert abs(CC(2,0,0,0) - 0.04768) < 0.00003
assert abs(CC(2,1,0,0) - 0.02984) < 0.00003
assert abs(CC(2,0,1,0) - 0.02670) < 0.00003
assert abs(CC(2,0,0,1) - -0.00053) < 0.00003
assert 0.3032 <= 1 - 2 / (exp(2 * 0.31304 * 1) + 1)
assert 0.230559 <= 1 - 2 / (exp(2 * 0.31304 * 0.75) + 1)
assert 0.155254 <= 1 - 2 / (exp(2 * 0.31304 * 0.5) + 1)
```

## Proof for the upper bound

What is the same as in the lower bound's proof, or nearly so, is left out.

```lean
-- Left out here: 55 repetitive declarations (sp, sp_pm, sp_sq, …, dep_split).
section
noncomputable section
namespace Ising
open Finset
variable {V B : Type} [DecidableEq V] [Fintype V] [Fintype B]

def pull (θ : V → V) (S : Finset V) : Finset V := univ.filter (θ · ∈ S)
@[simp] lemma sp_pull (θ : V → V) (S x) : sp (pull θ S) x = sp S (θ x) := by simp [sp, pull]
lemma sum_pull {θ : V → V} (h : θ.Surjective) (f : Finset V → ℝ) : ∑ S, f (pull θ S) = ∑ S, f S := by
  refine Function.Bijective.sum_comp (Finite.injective_iff_bijective.1 fun S T e => ?_) f
  --> S T : Finset V;  e : pull θ S = pull θ T  ⊢ S = T
  ext x; obtain ⟨y, rfl⟩ := h x; /-> y : V  ⊢ θ y ∈ S ↔ θ y ∈ T -/ simpa [pull] using Finset.ext_iff.1 e y

inductive CS (θ : V → V) (H : Finset V) : (Finset V → ℝ × ℝ × ℝ) → Prop
  | base {a b} : Dep H a → Dep H b → CS θ H fun S => (a S * b (pull θ S), a S * a (pull θ S), b S * b (pull θ S))
  | add {f g} : CS θ H f → CS θ H g → CS θ H (f + g)
variable {θ : V → V} {H : Finset V}
lemma CS.congr {f g} (a : CS θ H f) (h : ∀ S, f S = g S) : CS θ H g := funext h ▸ a
lemma cs_one : CS θ H 1 := (CS.base (a := 1) (b := 1) (fun _ _ _ => rfl) fun _ _ _ => rfl).congr (by simp)
lemma CS.mul {f g} (a : CS θ H f) (b : CS θ H g) : CS θ H (f * g) := by
  induction a with
  --> a✝¹ : CS θ H f✝;  a✝ : CS θ H g✝;  i : CS θ H (f✝ * g);  j : CS θ H (g✝ * g)
  --> ⊢ CS θ H ((f✝ + g✝) * g)
  | add _ _ i j => rw [add_mul]; /-> ⊢ CS θ H (f✝ * g + g✝ * g) -/ exact i.add j
  --> a✝ b✝ : Finset V → ℝ;  h : Dep H a✝;  a : Dep H b✝
  --> ⊢ CS θ H ((fun S => (a✝ S * b✝ (pull θ S), a✝ S * a✝ (pull θ S), b✝ S * b✝ (pull θ S))) * g)
  | base h a => induction b with
    --> h : Dep H a✝²;  a✝¹ : CS θ H f✝;  a✝ : CS θ H g✝
    --> i : CS θ H ((fun S => (a✝² S * b✝ (pull θ S), a✝² S * a✝² (pull θ S), b✝ S * b✝ (pull θ S))) * f✝)
    --> j : CS θ H ((fun S => (a✝² S * b✝ (pull θ S), a✝² S * a✝² (pull θ S), b✝ S * b✝ (pull θ S))) * g✝)
    --> ⊢ CS θ H ((fun S => (a✝² S * b✝ (pull θ S), a✝² S * a✝² (pull θ S), b✝ S * b✝ (pull θ S))) * (f✝ + g✝))
    | add _ _ i j => rw [mul_add]; /-> ⊢ CS θ H (… * f✝ + (fun S => (a✝² S * b✝ (pull θ S), a✝² S * a✝² (pull θ S), b✝ S * b✝ (pull θ S))) * g✝) -/ exact i.add j
    --> h : Dep H a✝¹;  a : Dep H b✝¹;  k : Dep H a✝;  b : Dep H b✝
    --> ⊢ CS θ H ((fun S => (a✝¹ S * b✝¹ (pull θ S), a✝¹ S * a✝¹ (pull θ S), b✝¹ S * b✝¹ (pull θ S))) * fun S => …)
    | base k b => exact (CS.base (h.mul k) (a.mul b)).congr fun S => by ext <;> simp <;> ring
lemma CS.le {f} (a : CS θ H f) (i : θ.Involutive) (h : ∀ x, θ x ∈ H ↔ x ∉ H) :
    2 * ∑ S, (f S).1 ≤ ∑ S, (f S).2.1 + ∑ S, (f S).2.2 := by
  induction a with
  --> a✝¹ : CS θ H f✝;  a✝ : CS θ H g✝;  i : 2 * ∑ S, (f✝ S).1 ≤ ∑ S, (f✝ S).2.1 + ∑ S, (f✝ S).2.2
  --> j : 2 * ∑ S, (g✝ S).1 ≤ ∑ S, (g✝ S).2.1 + ∑ S, (g✝ S).2.2
  --> ⊢ 2 * ∑ S, ((f✝ + g✝) S).1 ≤ ∑ S, ((f✝ + g✝) S).2.1 + ∑ S, ((f✝ + g✝) S).2.2
  | add _ _ i j => simp [sum_add_distrib]; /-> ⊢ 2 * (∑ x, (f✝ x).1 + ∑ x, (g✝ x).1) ≤ ∑ x, (f✝ x).2.1 + ∑ x, (g✝ x).2.1 + (∑ x, (f✝ x).2.2 + ∑ x, (g✝ x).2.2) -/ linarith
  | @base f g a b =>
    --> f g : Finset V → ℝ;  a : Dep H f;  b : Dep H g
    --> ⊢ 2 * ∑ S, ((fun S => (f S * g (pull θ S), f S * f (pull θ S), g S * g (pull θ S))) S).1 ≤ ∑ S, ((fun S => (f S * g (pull θ S), f S * f (pull θ S), g S * g (pull θ S))) S).2.1 + ∑ S, ((fun S => (f S * g (pull θ S), f S * f (pull θ S), g S * g (pull θ S))) S).2.2
    have e {f} (a : Dep H f) : Dep Hᶜ fun S => f (pull θ S) := fun S T k => a _ _ fun x hx => by
      --> a✝ : Dep H f✝;  S T : Finset V;  k : ∀ x ∈ Hᶜ, sp S x = sp T x;  x : V;  hx : x ∈ H
      --> ⊢ sp (pull θ S) x = sp (pull θ T) x
      simpa using k (θ x) (by simp [h, hx])
    simp only [dep_split a (e b), dep_split a (e a), dep_split b (e b), sum_pull i.surjective]
    --> ⊢ 2 * (((∑ S, f S) * ∑ S, g S) / 2 ^ Fintype.card V) ≤ ((∑ S, f S) * ∑ S, f S) / 2 ^ Fintype.card V + ((∑ S, g S) * ∑ S, g S) / 2 ^ Fintype.card V
    rw [← add_div, mul_div_assoc']; gcongr; /-> ⊢ 2 * ((∑ S, f S) * ∑ S, g S) ≤ (∑ S, f S) * ∑ S, f S + (∑ S, g S) * ∑ S, g S -/ nlinarith [sq_nonneg (∑ S, f S - ∑ S, g S)]

def Fw (τ d s t : ℝ) : ℝ := (1 + τ * (s * t)) * (1 + d * (s - t)) / √(1 + d ^ 2 * ((1 - τ) ^ 2 / τ))
lemma Fw_swap (τ k a b s t) : Fw τ (k * (a - b)) s t = Fw τ (k * (b - a)) t s := by unfold Fw; /-> ⊢ (1 + τ * (s * t)) * (1 + k * (a - b) * (s - t)) / √(1 + (k * (a - b)) ^ 2 * ((1 - τ) ^ 2 / τ)) = (1 + τ * (t * s)) * (1 + k * (b - a) * (t - s)) / √(1 + (k * (b - a)) ^ 2 * ((1 - τ) ^ 2 / τ)) -/ ring_nf
lemma cs_cross {τ : ℝ} (p : 0 < τ) (d : ℝ) {x} (h : x ∈ H) :
    CS θ H fun S => (Fw τ d (sp S x) (sp S (θ x)), Fw τ 0 (sp S x) (sp S (θ x)), Fw τ 0 (sp S x) (sp S (θ x))) := by
  have D (F : ℝ → ℝ) : Dep H fun S => F (sp S x) := fun S T k => congrArg F (k x h)
  have q : 0 < 1 + d ^ 2 * ((1 - τ) ^ 2 / τ) := by positivity
  have e := Real.sq_sqrt q.le
  --> e : √(1 + d ^ 2 * ((1 - τ) ^ 2 / τ)) ^ 2 = 1 + d ^ 2 * ((1 - τ) ^ 2 / τ)
  have n := (Real.sqrt_pos.2 q).ne'
  --> n : √(1 + d ^ 2 * ((1 - τ) ^ 2 / τ)) ≠ 0
  obtain ⟨r, r0, rfl⟩ : ∃ r : ℝ, r ≠ 0 ∧ r ^ 2 = τ := ⟨_, (Real.sqrt_pos.2 p).ne', Real.sq_sqrt p.le⟩
  --> ⊢ CS θ H fun S => (Fw (r ^ 2) d (sp S x) (sp S (θ x)), Fw (r ^ 2) 0 (sp S x) (sp S (θ x)), Fw (r ^ 2) 0 (sp S x) (sp S (θ x)))
  unfold Fw
  --> ⊢ CS θ H fun S => ((1 + r ^ 2 * (sp S x * sp S (θ x))) * (1 + d * (sp S x - sp S (θ x))) / √(1 + d ^ 2 * ((1 - r ^ 2) ^ 2 / r ^ 2)), (1 + r ^ 2 * (sp S x * sp S (θ x))) * (1 + 0 * (sp S x - sp S (θ x))) / √(1 + 0 ^ 2 * ((1 - r ^ 2) ^ 2 / r ^ 2)), (1 + r ^ 2 * (sp S x * sp S (θ x))) * (1 + 0 * (sp S x - sp S (θ x))) / √(1 + 0 ^ 2 * ((1 - r ^ 2) ^ 2 / r ^ 2)))
  generalize √(1 + d ^ 2 * ((1 - r ^ 2) ^ 2 / r ^ 2)) = N at *
  --> N : ℝ;  e : N ^ 2 = 1 + d ^ 2 * ((1 - r ^ 2) ^ 2 / r ^ 2);  n : N ≠ 0
  --> ⊢ CS θ H fun S => (… / N, …, …)
  refine ((CS.base (D fun s => (1 + d * (1 - r ^ 2) * s) / N) (D fun _ => 1)).add
    (CS.base (D fun s => (r * s - d * (1 - r ^ 2) / r) / N) (D fun s => r * s))).congr fun S => ?_
  --> S : Finset V
  --> ⊢ ((fun S => ((1 + d * (1 - r ^ 2) * sp S x) / N * 1, (1 + d * (1 - r ^ 2) * sp S x) / N * ((1 + d * (1 - r ^ 2) * sp (pull θ S) x) / N), 1 * 1)) + fun S => ((r * sp S x - d * (1 - r ^ 2) / r) / N * (r * sp (pull θ S) x), (r * sp S x - d * (1 - r ^ 2) / r) / N * ((r * sp (pull θ S) x - d * (1 - r ^ 2) / r) / N), r * sp S x * (r * sp (pull θ S) x))) S = …
  have a := sp_sq S x
  --> a : sp S x * sp S x = 1
  have b := sp_sq S (θ x)
  --> b : sp S (θ x) * sp S (θ x) = 1
  field_simp at e
  --> e : N ^ 2 * r ^ 2 = r ^ 2 + d ^ 2 * (1 - r ^ 2) ^ 2
  ext <;> simp <;> field_simp <;> grind

variable (u v : B → V) (τ k : B → ℝ)
structure Refl (θ : V → V) (H : Finset V) (ρ : B → B) : Prop where
  inv : θ.Involutive
  half : ∀ x, θ x ∈ H ↔ x ∉ H
  inv' : ρ.Involutive
  par : ∀ b, τ (ρ b) = τ b ∧ k (ρ b) = k b
  ends : ∀ b, u (ρ b) = θ (u b) ∧ v (ρ b) = θ (v b) ∨ u (ρ b) = θ (v b) ∧ v (ρ b) = θ (u b)
  cross : ∀ b, (u b ∈ H ↔ v b ∈ H) ∨ v b = θ (u b)
def Fb (h : V → ℝ) (S : Finset V) (b : B) := Fw (τ b) (k b * (h (u b) - h (v b))) (sp S (u b)) (sp S (v b))
def ZZ (h : V → ℝ) := ∑ S, ∏ b, Fb u v τ k h S b
def foldH (θ : V → V) (H : Finset V) (x : V) := if x ∈ H then x else θ x
variable {u v τ k}
lemma Refl.le {ρ} (R : Refl u v τ k θ H ρ) (p : ∀ b, 0 < τ b) (h : V → ℝ) :
    2 * ZZ u v τ k h ≤ ZZ u v τ k (h ∘ foldH θ H) + ZZ u v τ k (h ∘ foldH θ Hᶜ) := by
  let F b S := (Fb u v τ k h S b, Fb u v τ k (h ∘ foldH θ H) S b, Fb u v τ k (h ∘ foldH θ Hᶜ) S b)
  suffices CS θ H (∏ b, F b) by simpa [Prod.fst_prod, Prod.snd_prod, F, ZZ] using this.le R.inv R.half
  have e : ∏ b, F b = (∏ b, if u b ∈ H ∧ v b ∈ H then F b else 1) * (∏ b, if u b ∉ H ∧ v b ∉ H then F b else 1) *
      ∏ b, if (u b ∈ H ↔ v b ∈ H) then 1 else F b := by
    simp only [← prod_mul_distrib]
    --> ⊢ ∏ b, F b = ∏ x, ((if u x ∈ H ∧ v x ∈ H then F x else 1) * if u x ∉ H ∧ v x ∉ H then F x else 1) * if u x ∈ H ↔ v x ∈ H then 1 else F x
    exact prod_congr rfl fun b _ => by by_cases i : u b ∈ H <;> by_cases j : v b ∈ H <;> simp [i, j]
  rw [e, ← R.inv'.bijective.prod_comp fun b => if u b ∉ H ∧ v b ∉ H then F b else 1, ← prod_mul_distrib]
  --> ⊢ CS θ H ((∏ x, (if u x ∈ H ∧ v x ∈ H then F x else 1) * if u (ρ x) ∉ H ∧ v (ρ x) ∉ H then F (ρ x) else 1) * ∏ b, if u b ∈ H ↔ v b ∈ H then 1 else F b)
  have ii : ∀ x, θ (θ x) = x := R.inv
  refine CS.mul ?_ ?_ <;> refine prod_induction _ _ (fun _ _ => CS.mul) cs_one fun b _ => ?_
  --> b : B;  x✝ : b ∈ univ
  --> ⊢ CS θ H ((if u b ∈ H ∧ v b ∈ H then F b else 1) * if u (ρ b) ∉ H ∧ v (ρ b) ∉ H then F (ρ b) else 1)
  · have : u (ρ b) ∉ H ∧ v (ρ b) ∉ H ↔ u b ∈ H ∧ v b ∈ H := by
      rcases R.ends b with e | e <;> simp [e, R.half, and_comm]
    simp only [this]; split_ifs with i
    swap; /-> i : ¬(u b ∈ H ∧ v b ∈ H)  ⊢ CS θ H (1 * 1) -/ simpa using cs_one
    --> i : u b ∈ H ∧ v b ∈ H  ⊢ CS θ H (F b * F (ρ b))
    have D (h) : Dep H fun S => Fb u v τ k h S b := fun S T k => by simp only [Fb, k _ i.1, k _ i.2]
    have e (h S) : Fb u v τ k h S (ρ b) = Fb u v τ k (h ∘ θ) (pull θ S) b := by
      rcases R.ends b with e | e <;> simp [Fb, e, R.par]; /-> e : u (ρ b) = θ (v b) ∧ v (ρ b) = θ (u b)  ⊢ Fw (τ b) (k b * (h (θ (v b)) - h (θ (u b)))) (sp S (θ (v b))) (sp S (θ (u b))) = Fw (τ b) (k b * (h (θ (u b)) - h (θ (v b)))) (sp S (θ (u b))) (sp S (θ (v b))) -/ apply Fw_swap
    refine (CS.base (D h) (D (h ∘ θ))).congr fun S => ?_
    --> S : Finset V
    --> ⊢ (Fb u v τ k h S b * Fb u v τ k (h ∘ θ) (pull θ S) b, Fb u v τ k h S b * Fb u v τ k h (pull θ S) b, Fb u v τ k (h ∘ θ) S b * Fb u v τ k (h ∘ θ) (pull θ S) b) = (F b * F (ρ b)) S
    simp only [F, Pi.mul_apply, e]; /-> ⊢ … = (Fb u v τ k h S b, Fb u v τ k (h ∘ foldH θ H) S b, Fb u v τ k (h ∘ foldH θ Hᶜ) S b) * (Fb u v τ k (h ∘ θ) (pull θ S) b, Fb u v τ k ((h ∘ foldH θ H) ∘ θ) (pull θ S) b, Fb u v τ k ((h ∘ foldH θ Hᶜ) ∘ θ) (pull θ S) b) -/ simp [Fb, foldH, i, R.half, ii]
  --> b : B;  x✝ : b ∈ univ  ⊢ CS θ H (if u b ∈ H ↔ v b ∈ H then 1 else F b)
  · split_ifs with i; /-> i : u b ∈ H ↔ v b ∈ H  ⊢ CS θ H 1 -/ exact cs_one
    --> i : ¬(u b ∈ H ↔ v b ∈ H)  ⊢ CS θ H (F b)
    have e := (R.cross b).resolve_left i
    --> e : v b = θ (u b)
    by_cases j : u b ∈ H
    --> j : u b ∈ H
    · exact (cs_cross (p b) (k b * (h (u b) - h (v b))) j).congr fun S => by simp [F, Fb, foldH, e, j, R.half, ii]
    --> j : u b ∉ H
    · have j : v b ∈ H := by tauto
      have e : u b = θ (v b) := by rw [e, ii]
      refine (cs_cross (p b) (k b * (h (v b) - h (u b))) j).congr fun S => ?_
      --> S : Finset V
      --> ⊢ (Fw (τ b) (k b * (h (v b) - h (u b))) (sp S (v b)) (sp S (θ (v b))), Fw (τ b) 0 (sp S (v b)) (sp S (θ (v b))), Fw (τ b) 0 (sp S (v b)) (sp S (θ (v b)))) = F b S
      simp only [F, Fb, Fw_swap _ _ _ _ (sp S (u b))]; /-> ⊢ … = (Fw (τ b) (k b * (h (v b) - h (u b))) (sp S (v b)) (sp S (u b)), Fw (τ b) (k b * ((h ∘ foldH θ H) (v b) - (h ∘ foldH θ H) (u b))) (sp S (v b)) (sp S (u b)), Fw (τ b) (k b * ((h ∘ foldH θ Hᶜ) (v b) - (h ∘ foldH θ Hᶜ) (u b))) (sp S (v b)) (sp S (u b))) -/ simp [foldH, e, j, R.half, ii]

variable (p : ∀ b, 0 < τ b) (R : ∀ b, ∃ θ H ρ, Refl u v τ k θ H ρ ∧ v b = θ (u b))
include p R
lemma ZZ_le (h : V → ℝ) : ZZ u v τ k h ≤ ZZ u v τ k 0 := by
  obtain ⟨g, hg⟩ := @Finite.exists_max _ _ _ ⟨id⟩ _ fun g : V → V => ZZ u v τ k (h ∘ g)
  --> g : V → V;  hg : ∀ (x : V → V), ZZ u v τ k (h ∘ x) ≤ ZZ u v τ k (h ∘ g)
  refine (hg id).trans ?_
  --> ⊢ ZZ u v τ k (h ∘ g) ≤ ZZ u v τ k 0
  let n (g : V → V) b := if g (u b) = g (v b) then 0 else 1
  induction hn : ∑ b, n g b using Nat.strong_induction_on generalizing g with | _ N ih
  --> N : ℕ
  --> ih : ∀ m < N, ∀ (g : V → V), (∀ (x : V → V), ZZ u v τ k (h ∘ x) ≤ ZZ u v τ k (h ∘ g)) → ∑ b, n g b = m → ZZ u v τ k (h ∘ g) ≤ ZZ u v τ k 0
  --> hn : ∑ b, n g b = N
  by_cases! c : ∀ b, g (u b) = g (v b)
  --> c : ∀ (b : B), g (u b) = g (v b)
  · simp [ZZ, Fb, c]
  --> c : ∃ b, g (u b) ≠ g (v b)
  obtain ⟨b, c⟩ := c
  --> b : B;  c : g (u b) ≠ g (v b)
  obtain ⟨θ, H, ρ, R, e⟩ := R b
  --> θ : V → V;  H : Finset V;  ρ : B → B;  R : Refl u v τ k θ H ρ;  e : v b = θ (u b)
  have ii : ∀ x, θ (θ x) = x := R.inv
  have l := R.le p (h ∘ g)
  --> l : 2 * ZZ u v τ k (h ∘ g) ≤ ZZ u v τ k ((h ∘ g) ∘ foldH θ H) + ZZ u v τ k ((h ∘ g) ∘ foldH θ Hᶜ)
  have a1 := hg (g ∘ foldH θ H)
  --> a1 : ZZ u v τ k (h ∘ g ∘ foldH θ H) ≤ ZZ u v τ k (h ∘ g)
  have a2 := hg (g ∘ foldH θ Hᶜ)
  --> a2 : ZZ u v τ k (h ∘ g ∘ foldH θ Hᶜ) ≤ ZZ u v τ k (h ∘ g)
  have : ∑ b, (n (g ∘ foldH θ H) b + n (g ∘ foldH θ Hᶜ) b) < ∑ b, (n g b + n g (ρ b)) := by
    have z b (e : v b = θ (u b)) : n (g ∘ foldH θ H) b + n (g ∘ foldH θ Hᶜ) b = 0 := by
      by_cases j : u b ∈ H <;> simp [n, foldH, e, j, R.half, ii]
    refine sum_lt_sum (fun b _ => ?_) ⟨b, mem_univ _, by rw [z b e]; /-> ⊢ 0 < n g b + n g (ρ b) -/ simp [n, c]⟩
    --> c : g (u b✝) ≠ g (v b✝);  e : v b✝ = θ (u b✝);  x✝ : b ∈ univ
    --> ⊢ n (g ∘ foldH θ H) b + n (g ∘ foldH θ Hᶜ) b ≤ n g b + n g (ρ b)
    rcases R.cross b with i | i
    --> i : u b ∈ H ↔ v b ∈ H
    · by_cases j : v b ∈ H <;> rcases R.ends b with e | e <;> simp [n, foldH, e, j, i] <;> grind
    --> i : v b = θ (u b)
    · simp [z b i]
  simp only [sum_add_distrib, R.inv'.bijective.sum_comp (n g), Function.comp_assoc] at this l
  --> l : 2 * ZZ u v τ k (h ∘ g) ≤ ZZ u v τ k (h ∘ g ∘ foldH θ H) + ZZ u v τ k (h ∘ g ∘ foldH θ Hᶜ)
  --> this : ∑ x, n (g ∘ foldH θ H) x + ∑ x, n (g ∘ foldH θ Hᶜ) x < ∑ x, n g x + ∑ x, n g x
  rcases (by omega : ∑ b, n (g ∘ foldH θ H) b < N ∨ ∑ b, n (g ∘ foldH θ Hᶜ) b < N) with i | i <;>
    linarith [ih _ i _ (fun x => by linarith [hg x]) rfl]

omit p R in
lemma prod_jet (s : Finset B) (a c : B → ℝ) : ∃ g : ℝ → ℝ, Continuous g ∧
    g 0 = 1 / 2 * ((∑ b ∈ s, a b) ^ 2 - ∑ b ∈ s, a b ^ 2) + ∑ b ∈ s, c b ∧
    ∀ t, ∏ b ∈ s, (1 + t * a b + t ^ 2 * c b) = 1 + t * ∑ b ∈ s, a b + t ^ 2 * g t := by
  induction s using Finset.cons_induction with
  --> ⊢ ∃ g, Continuous g ∧ g 0 = 1 / 2 * ((∑ b ∈ ∅, a b) ^ 2 - ∑ b ∈ ∅, a b ^ 2) + ∑ b ∈ ∅, c b ∧ ∀ (t : ℝ), ∏ b ∈ ∅, (1 + t * a b + t ^ 2 * c b) = 1 + t * ∑ b ∈ ∅, a b + t ^ 2 * g t
  | empty => exact ⟨0, continuous_const, by simp⟩
  | cons b s _ ih =>
    --> b : B;  h✝ : b ∉ s
    --> ih : ∃ g, Continuous g ∧ g 0 = 1 / 2 * ((∑ b ∈ s, a b) ^ 2 - ∑ b ∈ s, a b ^ 2) + ∑ b ∈ s, c b ∧ ∀ (t : ℝ), ∏ b ∈ s, (1 + t * a b + t ^ 2 * c b) = 1 + t * ∑ b ∈ s, a b + t ^ 2 * g t
    --> ⊢ ∃ g, Continuous g ∧ g 0 = 1 / 2 * ((∑ b ∈ cons b s h✝, a b) ^ 2 - ∑ b ∈ cons b s h✝, a b ^ 2) + ∑ b ∈ cons b s h✝, c b ∧ ∀ (t : ℝ), ∏ b ∈ cons b s h✝, (1 + t * a b + t ^ 2 * c b) = 1 + t * ∑ b ∈ cons b s h✝, a b + t ^ 2 * g t
    obtain ⟨g, i, j, k⟩ := ih
    --> g : ℝ → ℝ;  i : Continuous g
    --> j : g 0 = 1 / 2 * ((∑ b ∈ s, a b) ^ 2 - ∑ b ∈ s, a b ^ 2) + ∑ b ∈ s, c b
    --> k : ∀ (t : ℝ), ∏ b ∈ s, (1 + t * a b + t ^ 2 * c b) = 1 + t * ∑ b ∈ s, a b + t ^ 2 * g t
    refine ⟨fun t => (1 + t * a b + t ^ 2 * c b) * g t + (a b + t * c b) * ∑ b ∈ s, a b + c b, by fun_prop, ?_, fun t => ?_⟩ <;>
      simp only [sum_cons, prod_cons, j, k] <;> ring

lemma gauss_dom (q : ∀ b, τ b < 1) (h : V → ℝ) :
    Ex univ (Wt u v τ univ) (fun S => (∑ b, k b * (h (u b) - h (v b)) * (sp S (u b) - sp S (v b))) ^ 2) ≤
    ∑ b, (k b * (h (u b) - h (v b))) ^ 2 * (τ b + 1 / τ b - 2 * Ex univ (Wt u v τ univ) fun S => sp S (u b) * sp S (v b)) := by
  have F := fer_wt u v (fun b => ⟨(p b).le, q b⟩) univ
  --> F : Fer (Wt u v τ univ)
  obtain ⟨d, hd⟩ : ∃ d : B → ℝ, ∀ b, k b * (h (u b) - h (v b)) = d b := ⟨_, fun _ => rfl⟩
  simp only [hd]
  --> ⊢ (Ex univ (Wt u v τ univ) fun S => (∑ x, d x * (sp S (u x) - sp S (v x))) ^ 2) ≤ ∑ x, d x ^ 2 * (τ x + 1 / τ x - 2 * Ex univ (Wt u v τ univ) fun S => sp S (u x) * sp S (v x))
  choose g gc g0 ge using fun S => prod_jet univ (fun b => d b * (sp S (u b) - sp S (v b))) fun _ => 0
  --> g : Finset V → ℝ → ℝ;  gc : ∀ (S : Finset V), Continuous (g S)
  --> g0 : ∀ (S : Finset V), g S 0 = 1 / 2 * ((∑ b, d b * (sp S (u b) - sp S (v b))) ^ 2 - ∑ b, (d b * (sp S (u b) - sp S (v b))) ^ 2) + ∑ b, 0
  --> ge : ∀ (S : Finset V) (t : ℝ), ∏ b, (1 + t * (d b * (sp S (u b) - sp S (v b))) + t ^ 2 * 0) = 1 + t * ∑ b, d b * (sp S (u b) - sp S (v b)) + t ^ 2 * g S t
  obtain ⟨f, fc, f0, fe⟩ := prod_jet univ (fun _ => 0) fun b => d b ^ 2 * ((1 - τ b) ^ 2 / τ b) / 2
  --> f : ℝ → ℝ;  fc : Continuous f
  --> f0 : f 0 = 1 / 2 * ((∑ b, 0) ^ 2 - ∑ b, 0 ^ 2) + ∑ b, d b ^ 2 * ((1 - τ b) ^ 2 / τ b) / 2
  --> fe : ∀ (t : ℝ), ∏ b, (1 + t * 0 + t ^ 2 * (d b ^ 2 * ((1 - τ b) ^ 2 / τ b) / 2)) = 1 + t * ∑ b, 0 + t ^ 2 * f t
  have A (t : ℝ) : Ex univ (Wt u v τ univ) (fun S => ∏ b, (1 + t * (d b * (sp S (u b) - sp S (v b))) + t ^ 2 * 0)) ≤
      ∏ b, (1 + t * 0 + t ^ 2 * (d b ^ 2 * ((1 - τ b) ^ 2 / τ b) / 2)) := by
    have l := ZZ_le p R fun x => t * h x
    --> l : (ZZ u v τ k fun x => t * h x) ≤ ZZ u v τ k 0
    have n b : 0 ≤ (t * d b) ^ 2 * ((1 - τ b) ^ 2 / τ b) := by have := p b; /-> this : 0 < τ b -/ positivity
    simp only [ZZ, Fb, ← mul_sub, mul_left_comm (k _), hd, Fw, prod_div_distrib, prod_mul_distrib, ← sum_div] at l
    --> l : (∑ i, (∏ x, (1 + τ x * (sp i (u x) * sp i (v x)))) * ∏ x, (1 + t * d x * (sp i (u x) - sp i (v x)))) / ∏ x, √(1 + (t * d x) ^ 2 * ((1 - τ x) ^ 2 / τ x)) ≤ (∑ i, (∏ x, (1 + τ x * (sp i (u x) * sp i (v x)))) * ∏ x, (1 + k x * (0 (u x) - 0 (v x)) * (sp i (u x) - sp i (v x)))) / ∏ x, √(1 + (k x * (0 (u x) - 0 (v x))) ^ 2 * ((1 - τ x) ^ 2 / τ x))
    rw [div_le_iff₀' (prod_pos fun b _ => Real.sqrt_pos.2 (by linarith [n b]))] at l
    --> l : ∑ i, … ≤ (∏ i, √(1 + (t * d i) ^ 2 * ((1 - τ i) ^ 2 / τ i))) * (… / …)
    refine le_trans (b := ∏ b, √(1 + (t * d b) ^ 2 * ((1 - τ b) ^ 2 / τ b))) ?_
      (prod_le_prod (fun _ _ => Real.sqrt_nonneg _) fun b _ => (Real.sqrt_one_add_le (by linarith [n b])).trans_eq (by ring))
    --> ⊢ … ≤ ∏ b, √(1 + (t * d b) ^ 2 * ((1 - τ b) ^ 2 / τ b))
    rw [Ex, div_le_iff₀ (F.sum _)]; simp only [mul_comm _ (Wt _ _ _ _ _)]
    --> ⊢ ∑ x ∈ univ.powerset, Wt u v τ univ x * ∏ b, (1 + t * (d b * (sp x (u b) - sp x (v b))) + t ^ 2 * 0) ≤ (∏ b, …) * ∑ S ∈ univ.powerset, Wt u v τ univ S
    simpa [Wt, mul_assoc] using l
  simp only [ge, fe, ex_add, ex_mul, F.const] at A
  --> A : ∀ (t : ℝ), ((1 + t * Ex univ (Wt u v τ univ) fun S => ∑ b, d b * (sp S (u b) - sp S (v b))) + t ^ 2 * Ex univ (Wt u v τ univ) fun S => g S t) ≤ 1 + t * ∑ b, 0 + t ^ 2 * f t
  have Z : Ex univ (Wt u v τ univ) (fun S => g S 0) ≤ f 0 := by
    refine ContinuousWithinAt.closure_le (s := Set.Ioi 0) (f := fun t => Ex univ (Wt u v τ univ) fun S => g S t) (by simp)
      (Continuous.continuousWithinAt (by unfold Ex; fun_prop)) fc.continuousWithinAt fun t (ht : 0 < t) => ?_
    --> t : ℝ;  ht : 0 < t  ⊢ (Ex univ (Wt u v τ univ) fun S => g S t) ≤ f t
    have := A t
    --> this : ((1 + t * Ex univ (Wt u v τ univ) fun S => ∑ b, d b * (sp S (u b) - sp S (v b))) + t ^ 2 * Ex univ (Wt u v τ univ) fun S => g S t) ≤ 1 + t * ∑ b, 0 + t ^ 2 * f t
    have z (x) : Ex univ (Wt u v τ univ) (fun S => sp S x) = 0 := by
      have := sum_flip (Λ := univ) (T := univ) (by simp) fun S => sp S x * Wt u v τ univ S
      --> this : ∑ S ∈ univ.powerset, sp (symmDiff univ S) x * Wt u v τ univ (symmDiff univ S) = ∑ S ∈ univ.powerset, sp S x * Wt u v τ univ S
      have e (S) (x : V) : sp (symmDiff univ S) x = -sp S x := ((chr_sp x).2 _ _).trans (by simp [sp, neg_ite])
      simp only [Wt, e, neg_mul_neg] at this; simp only [neg_mul, sum_neg_distrib] at this
      --> this : -∑ x_1 ∈ univ.powerset, sp x_1 x * ∏ x, (1 + τ x * (sp x_1 (u x) * sp x_1 (v x))) = ∑ S ∈ univ.powerset, sp S x * ∏ b, (1 + τ b * (sp S (u b) * sp S (v b)))
      exact div_eq_zero_iff.2 (.inl (by unfold Wt; /-> ⊢ ∑ S ∈ univ.powerset, (fun S => sp S x) S * ∏ b, (1 + τ b * (sp S (u b) * sp S (v b))) = 0 -/ linarith))
    simpa [ex_sum, ex_mul, ex_sub, z, ht] using this
  have e (S b) : (d b * (sp S (u b) - sp S (v b))) ^ 2 = d b ^ 2 * (2 - 2 * (sp S (u b) * sp S (v b))) := by
    linear_combination d b ^ 2 * (sp_sq S (u b) + sp_sq S (v b))
  simp only [g0, f0, e, ex_add, ex_mul, ex_sub, ex_sum, F.const] at Z
  --> Z : 1 / 2 * ((Ex univ (Wt u v τ univ) fun S => (∑ b, d b * (sp S (u b) - sp S (v b))) ^ 2) - ∑ x, d x ^ 2 * (2 - 2 * Ex univ (Wt u v τ univ) fun S => sp S (u x) * sp S (v x))) + ∑ b, 0 ≤ 1 / 2 * ((∑ b, 0) ^ 2 - ∑ b, 0 ^ 2) + ∑ b, d b ^ 2 * ((1 - τ b) ^ 2 / τ b) / 2
  rw [sum_congr rfl (g := fun b => d b ^ 2 * (2 - 2 * Ex univ (Wt u v τ univ) fun S => sp S (u b) * sp S (v b)) +
    2 * (d b ^ 2 * ((1 - τ b) ^ 2 / τ b) / 2)) fun b _ => by have := p b; field_simp; ring, sum_add_distrib, ← mul_sum]
  --> ⊢ … ≤ ∑ x, d x ^ 2 * (2 - …) + 2 * ∑ i, d i ^ 2 * ((1 - τ i) ^ 2 / τ i) / 2
  simp at Z; /-> Z : 2⁻¹ * ((Ex univ (Wt u v τ univ) fun S => (∑ b, d b * (sp S (u b) - sp S (v b))) ^ 2) - ∑ x, d x ^ 2 * (2 - 2 * Ex univ (Wt u v τ univ) fun S => sp S (u x) * sp S (v x))) ≤ ∑ b, d b ^ 2 * ((1 - τ b) ^ 2 / τ b) / 2 -/ linarith
end Ising

end
end

section -- I.Torus

/-! The torus: symmetries, the infrared bound, Fourier inversion, comparison with a box. -/
noncomputable section
namespace Ising
open Finset
section Aff
variable {R : Type} [CommRing R] (s : Fin 3 → Bool) (a : Fin 3 → R)
def aff (x : Fin 3 → R) : Fin 3 → R := fun i => if s i then a i - x i else a i + x i
def affE (b : Edge R) : Edge R := (if s b.2 then aff s a (dst b) else aff s a b.1, b.2)
lemma aff_inj : (aff s a).Injective := fun x y h => funext fun i => by
  --> ⊢ x i = y i
  have := congrFun h i; simp only [aff] at this; /-> this : (if s i = true then a i - x i else a i + x i) = if s i = true then a i - y i else a i + y i -/ split_ifs at this <;> simpa using this
lemma affE_inj : (affE s a).Injective := by
  rintro ⟨x, i⟩ ⟨y, j⟩ h
  --> x : Fin 3 → R;  i : Fin 3;  y : Fin 3 → R;  j : Fin 3;  h : affE s a (x, i) = affE s a (y, j)
  --> ⊢ (x, i) = (y, j)
  obtain ⟨e, rfl : i = j⟩ := Prod.mk.inj h
  --> h : affE s a (x, i) = affE s a (y, i)
  --> e : (if s (x, i).2 = true then aff s a (dst (x, i)) else aff s a (x, i).1) = if s (y, i).2 = true then aff s a (dst (y, i)) else aff s a (y, i).1
  --> ⊢ (x, i) = (y, i)
  split_ifs at e <;> simpa [dst] using aff_inj s a e
lemma aff_ends (b : Edge R) : (affE s a b).1 = aff s a b.1 ∧ dst (affE s a b) = aff s a (dst b) ∨
    (affE s a b).1 = aff s a (dst b) ∧ dst (affE s a b) = aff s a b.1 := by
  cases h : s b.2 <;> [left; right] <;> simp [affE, h, dst] <;> ext i <;> by_cases e : i = b.2 <;>
    simp [aff, e, h] <;> ring
end Aff

abbrev Tor (L : ℕ) := Fin 3 → ZMod L
variable {L : ℕ} [NeZero L] {τ : Fin 3 → ℝ}
def WT (τ : Fin 3 → ℝ) : Finset (Tor L) → ℝ := Wt Prod.fst dst (fun b => τ b.2) univ
def GT (τ : Fin 3 → ℝ) (x : Tor L) : ℝ := Ex univ (WT τ) fun S => sp S 0 * sp S x
def Pos1 (τ : Fin 3 → ℝ) := ∀ i, 0 < τ i ∧ τ i < 1
lemma Pos1.fer (h : Pos1 τ) : Fer (WT (L := L) τ) := fer_wt _ _ (fun _ => ⟨(h _).1.le, (h _).2⟩) _
lemma ex_aff (s) (a : Tor L) (f : Finset (Tor L) → ℝ) :
    Ex univ (WT τ) (fun S => f (pull (aff s a) S)) = Ex univ (WT τ) f := by
  have this (S) : WT τ (pull (aff s a) S) = WT τ S :=
    Fintype.prod_bijective _ (affE_inj s a).bijective_of_finite _ _ fun b => by
      --> S : Finset (Tor L);  b : Edge (ZMod L)
      --> ⊢ 1 + (fun b => τ b.2) b * (sp (pull (aff s a) S) b.1 * sp (pull (aff s a) S) (dst b)) = 1 + (fun b => τ b.2) (affE s a b) * (sp S (affE s a b).1 * sp S (dst (affE s a b)))
      rcases aff_ends s a b with e | e <;> simp only [e, sp_pull] <;> simp [affE, mul_comm]
  simp only [Ex, powerset_univ]
  --> ⊢ (∑ x, f (pull (aff s a) x) * WT τ x) / ∑ x, WT τ x = (∑ x, f x * WT τ x) / ∑ x, WT τ x
  rw [← sum_pull (aff_inj s a).bijective_of_finite.2 fun S => f S * _]; /-> ⊢ … = (∑ S, f (pull (aff s a) S) * WT τ (pull (aff s a) S)) / ∑ x, WT τ x -/ simp only [this]
lemma ex_two (x y : Tor L) : Ex univ (WT τ) (fun S => sp S x * sp S y) = GT τ (y - x) := by
  rw [← ex_aff (fun _ => false) (-x), GT]; simp only [sp_pull]; congr! 4 <;> ext <;> simp [aff]; /-> x✝¹ : Finset (Tor L);  x✝ : Fin 3  ⊢ -x x✝ + y x✝ = y x✝ - x x✝ -/ ring
lemma GT_aff (s) (x : Tor L) : GT τ (aff s 0 x) = GT τ x := by
  symm; rw [GT, ← ex_aff s 0, GT]; simp only [sp_pull]; congr!; ext; /-> x✝¹ : Finset (Tor L);  x✝ : Fin 3  ⊢ aff s 0 0 x✝ = 0 x✝ -/ simp [aff]

lemma tor_refl (h : Even L) (k : Fin 3 → ℝ) (b : Edge (ZMod L)) :
    ∃ θ H ρ, Refl Prod.fst dst (fun b => τ b.2) (fun b => k b.2) θ H ρ ∧ dst b = θ b.1 := by
  obtain ⟨x, i⟩ := b
  --> x : Fin 3 → ZMod L;  i : Fin 3
  --> ⊢ ∃ θ H ρ, Refl Prod.fst dst (fun b => τ b.2) (fun b => k b.2) θ H ρ ∧ dst (x, i) = θ (x, i).1
  obtain ⟨M, h⟩ := h
  --> M : ℕ;  h : L = M + M
  have A (z : ZMod L) : (-z - 1).val < M ↔ ¬ z.val < M := by
    have := z.val_lt
    --> this : z.val < L
    rw [show -z - 1 = ((L - (z.val + 1) : ℕ) : ZMod L) by rw [Nat.cast_sub this]; simp; ring, ZMod.val_cast_of_lt] <;> omega
  have C (z : ZMod L) : (z.val < M ↔ (z + 1).val < M) ∨ 2 * z + 2 = 0 := by
    have := z.val_lt
    --> this : z.val < L
    by_cases e : z.val + 1 = L ∨ 2 * z.val + 2 = L
    --> e : z.val + 1 = L ∨ 2 * z.val + 2 = L
    · right; /-> ⊢ 2 * z + 2 = 0 -/ rcases e with e | e <;> have := congrArg (Nat.cast : ℕ → ZMod L) e <;> simp at this <;> grind
    --> e : ¬(z.val + 1 = L ∨ 2 * z.val + 2 = L)
    · left; /-> ⊢ z.val < M ↔ (z + 1).val < M -/ rw [show z + 1 = ((z.val + 1 : ℕ) : ZMod L) by simp, ZMod.val_cast_of_lt] <;> omega
  refine ⟨_, univ.filter fun y => (y i - x i - 1).val < M, _,
    ⟨fun y => ?_, fun y => ?_, fun b => ?_, fun b => ?_, aff_ends (· = i) (Pi.single i (2 * x i + 1)), fun b => ?_⟩, ?_⟩
  --> y : Fin 3 → ZMod L
  --> ⊢ aff (fun x => decide (x = i)) (Pi.single i (2 * x i + 1)) (aff (fun x => decide (x = i)) (Pi.single i (2 * x i + 1)) y) = y
  · ext j; /-> j : Fin 3  ⊢ aff (fun x => decide (x = i)) (Pi.single i (2 * x i + 1)) … j = y j -/ by_cases e : j = i <;> simp [aff, e]
  --> y : Fin 3 → ZMod L
  --> ⊢ aff (fun x => decide (x = i)) (Pi.single i (2 * x i + 1)) y ∈ {y | (y i - x i - 1).val < M} ↔ y ∉ {y | (y i - x i - 1).val < M}
  · simp only [mem_filter_univ, ← A]; congr! 2; simp [aff]; /-> ⊢ 2 * x i + 1 - y i - x i - 1 = x i - y i -/ ring
  --> b : (Fin 3 → ZMod L) × Fin 3
  --> ⊢ affE (fun x => decide (x = i)) (Pi.single i (2 * x i + 1)) (affE (fun x => decide (x = i)) (Pi.single i (2 * x i + 1)) b) = b
  · refine Prod.ext (funext fun j => ?_) rfl
    --> j : Fin 3  ⊢ (affE (fun x => decide (x = i)) (Pi.single i (2 * x i + 1)) …).1 j = b.1 j
    by_cases e : j = i <;> by_cases f : b.2 = i <;> simp [aff, affE, dst, e, f] <;> ring
  --> b : (Fin 3 → ZMod L) × Fin 3
  --> ⊢ τ (affE (fun x => decide (x = i)) (Pi.single i (2 * x i + 1)) b).2 = τ b.2 ∧ k (affE (fun x => decide (x = i)) (Pi.single i (2 * x i + 1)) b).2 = k b.2
  · exact ⟨rfl, rfl⟩
  --> b : (Fin 3 → ZMod L) × Fin 3
  --> ⊢ (b.1 ∈ {y | (y i - x i - 1).val < M} ↔ dst b ∈ {y | (y i - x i - 1).val < M}) ∨ dst b = aff (fun x => decide (x = i)) (Pi.single i (2 * x i + 1)) b.1
  · by_cases f : b.2 = i
    swap; /-> f : ¬b.2 = i -/ simp [dst, f]
    --> f : b.2 = i
    refine (C (b.1 i - x i - 1)).imp (fun c => ?_) fun c => funext fun j => ?_
    --> c : (b.1 i - x i - 1).val < M ↔ (b.1 i - x i - 1 + 1).val < M
    --> ⊢ b.1 ∈ {y | (y i - x i - 1).val < M} ↔ dst b ∈ {y | (y i - x i - 1).val < M}
    · simp only [mem_filter_univ, c]; congr! 2; simp [dst, f]; /-> ⊢ b.1 i - x i = b.1 i + 1 - x i - 1 -/ ring
    --> c : 2 * (b.1 i - x i - 1) + 2 = 0;  j : Fin 3
    --> ⊢ dst b j = aff (fun x => decide (x = i)) (Pi.single i (2 * x i + 1)) b.1 j
    · by_cases e : j = i <;> simp [aff, dst, e, f]; /-> e : j = i  ⊢ b.1 i + 1 = 2 * x i + 1 - b.1 i -/ linear_combination c
  --> ⊢ dst (x, i) = aff (fun x => decide (x = i)) (Pi.single i (2 * x i + 1)) (x, i).1
  · ext j; by_cases e : j = i <;> simp [aff, dst, e]; /-> j : Fin 3;  e : j = i  ⊢ x i + 1 = 2 * x i + 1 - x i -/ ring

def co (z : ZMod L) : ℝ := (ZMod.stdAddChar z).re
def si (z : ZMod L) : ℝ := (ZMod.stdAddChar z).im
lemma trig (a b : ZMod L) : co (a + b) = co a * co b - si a * si b ∧ si (a + b) = co a * si b + si a * co b ∧
    co (a - b) = co a * co b + si a * si b ∧ si (a - b) = -(co a * si b) + si a * co b := by
  simp [co, si, sub_eq_add_neg, AddChar.map_add_eq_mul, AddChar.map_neg_eq_conj]
@[simp] lemma co_zero : co (0 : ZMod L) = 1 := by simp [co]
lemma abs_co (a : ZMod L) : |co a| ≤ 1 := (Complex.abs_re_le_norm _).trans (by simp)
def qq (z : ZMod L) : ℝ := (1 - co z) / 2
lemma qq_mem (z : ZMod L) : 0 ≤ qq z ∧ qq z ≤ 1 := by have := abs_co z; unfold qq; /-> this : |co z| ≤ 1  ⊢ 0 ≤ (1 - co z) / 2 ∧ (1 - co z) / 2 ≤ 1 -/ grind
def Gh (τ : Fin 3 → ℝ) (p : Tor L) : ℝ := ∑ x, co (p ⬝ᵥ x) * GT τ x
def DD (τ : Fin 3 → ℝ) (L : ℕ) [NeZero L] (i : Fin 3) : ℝ := τ i + 1 / τ i - 2 * GT τ (Pi.single i (1 : ZMod L))

lemma infrared (h : Even L) (t : Pos1 τ) (k : Fin 3 → ℝ) (p : Tor L) :
    (∑ i, k i * qq (p i)) ^ 2 * Gh τ p ≤ ∑ i, DD τ L i * (k i ^ 2 / 4 * qq (p i)) := by
  have A (f : ZMod L → ℝ) (e : ∀ a b, f (a + b) + f (a - b) = 2 * co b * f a) :
      (4 * ∑ i, k i * qq (p i)) ^ 2 * ∑ x, ∑ y, f (p ⬝ᵥ x) * f (p ⬝ᵥ y) * GT τ (y - x) ≤
      ∑ x, ∑ i, (k i * (f (p ⬝ᵥ x) - f (p ⬝ᵥ x + p i))) ^ 2 * DD τ L i := by
    have := gauss_dom (fun _ => (t _).1) (tor_refl h k) (fun _ => (t _).2) fun x => f (p ⬝ᵥ x)
    --> this : (Ex univ (Wt Prod.fst dst (fun x => τ x.2) univ) fun S => (∑ b, k b.2 * (f (p ⬝ᵥ b.1) - f (p ⬝ᵥ dst b)) * (sp S b.1 - sp S (dst b))) ^ 2) ≤ ∑ b, (k b.2 * (f (p ⬝ᵥ b.1) - f (p ⬝ᵥ dst b))) ^ 2 * (τ b.2 + 1 / τ b.2 - 2 * Ex univ (Wt Prod.fst dst (fun x => τ x.2) univ) fun S => sp S b.1 * sp S (dst b))
    rw [← WT] at this
    --> this : (Ex univ (WT τ) …) ≤ ∑ b, … * (τ b.2 + 1 / τ b.2 - 2 * Ex univ (WT τ) fun S => sp S b.1 * sp S (dst b))
    refine le_trans (le_of_eq ?_) (this.trans_eq ?_)
    --> ⊢ … = Ex univ (WT τ) fun S => (∑ b, k b.2 * (f (p ⬝ᵥ b.1) - f (p ⬝ᵥ dst b)) * (sp S b.1 - sp S (dst b))) ^ 2
    · simp only [← ex_two, ← ex_mul, ← ex_sum]; congr! 2 with S
      --> S : Finset (Tor L)
      --> ⊢ (4 * ∑ i, k i * qq (p i)) ^ 2 * ∑ i, ∑ i_1, f (p ⬝ᵥ i) * f (p ⬝ᵥ i_1) * (sp S i * sp S i_1) = …
      trans ((4 * ∑ i, k i * qq (p i)) * ∑ x, f (p ⬝ᵥ x) * sp S x) ^ 2
      --> ⊢ … = ((4 * ∑ i, k i * qq (p i)) * ∑ x, f (p ⬝ᵥ x) * sp S x) ^ 2
      · rw [mul_pow (4 * _), sq (∑ _, _), sum_mul_sum]; congr! 3; /-> x✝¹ : Fin 3 → ZMod L;  a✝¹ : x✝¹ ∈ univ;  x✝ : Fin 3 → ZMod L;  a✝ : x✝ ∈ univ  ⊢ f (p ⬝ᵥ x✝¹) * f (p ⬝ᵥ x✝) * (sp S x✝¹ * sp S x✝) = f (p ⬝ᵥ x✝¹) * sp S x✝¹ * (f (p ⬝ᵥ x✝) * sp S x✝) -/ ring
      --> ⊢ ((4 * ∑ i, k i * qq (p i)) * ∑ x, f (p ⬝ᵥ x) * sp S x) ^ 2 = …
      congr 1
      --> ⊢ (4 * ∑ i, k i * qq (p i)) * ∑ x, f (p ⬝ᵥ x) * sp S x = ∑ b, …
      rw [Fintype.sum_prod_type_right, mul_sum _ _ 4, sum_mul]; congr! with i
      --> i : Fin 3;  a✝ : i ∈ univ
      --> ⊢ 4 * (k i * qq (p i)) * ∑ x, f (p ⬝ᵥ x) * sp S x = ∑ x, k (x, i).2 * (f (p ⬝ᵥ (x, i).1) - f (p ⬝ᵥ dst (x, i))) * (sp S (x, i).1 - sp S (dst (x, i)))
      simp only [mul_sub _ (sp _ _), sum_sub_distrib]
      --> ⊢ … = ∑ x, k i * (f (p ⬝ᵥ x) - f (p ⬝ᵥ dst (x, i))) * sp S x - ∑ x, k i * (f (p ⬝ᵥ x) - f (p ⬝ᵥ dst (x, i))) * sp S (dst (x, i))
      rw [← (Equiv.subRight (Pi.single i 1)).sum_comp fun x => _ * sp S (dst (x, i)), ← sum_sub_distrib, mul_sum]
      --> ⊢ ∑ i_1, 4 * (k i * qq (p i)) * (f (p ⬝ᵥ i_1) * sp S i_1) = ∑ x, (… - k i * (f (p ⬝ᵥ (Equiv.subRight (Pi.single i 1)) x) - f (p ⬝ᵥ dst ((Equiv.subRight (Pi.single i 1)) x, i))) * sp S (dst ((Equiv.subRight (Pi.single i 1)) x, i)))
      refine sum_congr rfl fun x _ => ?_
      --> x : Fin 3 → ZMod L;  x✝ : x ∈ univ  ⊢ 4 * (k i * qq (p i)) * (f (p ⬝ᵥ x) * sp S x) = … - …
      simp [dst, qq]; /-> ⊢ 4 * (k i * ((1 - co (p i)) / 2)) * (f (p ⬝ᵥ x) * sp S x) = k i * (f (p ⬝ᵥ x) - f (p ⬝ᵥ x + p i)) * sp S x - k i * (f (p ⬝ᵥ x - p i) - f (p ⬝ᵥ x)) * sp S x -/ linear_combination k i * sp S x * e (p ⬝ᵥ x) (p i)
    --> ⊢ ∑ b, (k b.2 * (f (p ⬝ᵥ b.1) - f (p ⬝ᵥ dst b))) ^ 2 * (τ b.2 + 1 / τ b.2 - 2 * Ex univ (WT τ) fun S => sp S b.1 * sp S (dst b)) = …
    · simp [Fintype.sum_prod_type, ex_two, dst, DD]
  have := add_le_add (A co fun a b => by simp only [trig]; ring) (A si fun a b => by simp only [trig]; /-> a b : ZMod L  ⊢ co a * si b + si a * co b + (-(co a * si b) + si a * co b) = 2 * co b * si a -/ ring)
  --> this : (4 * ∑ i, k i * qq (p i)) ^ 2 * ∑ x, ∑ y, co (p ⬝ᵥ x) * co (p ⬝ᵥ y) * GT τ (y - x) + (4 * ∑ i, k i * qq (p i)) ^ 2 * ∑ x, ∑ y, si (p ⬝ᵥ x) * si (p ⬝ᵥ y) * GT τ (y - x) ≤ ∑ x, ∑ i, (k i * (co (p ⬝ᵥ x) - co (p ⬝ᵥ x + p i))) ^ 2 * DD τ L i + ∑ x, ∑ i, (k i * (si (p ⬝ᵥ x) - si (p ⬝ᵥ x + p i))) ^ 2 * DD τ L i
  simp only [← mul_add, ← sum_add_distrib] at this
  --> this : (4 * ∑ i, k i * qq (p i)) ^ 2 * ∑ x, ∑ x_1, (co (p ⬝ᵥ x) * co (p ⬝ᵥ x_1) * GT τ (x_1 - x) + si (p ⬝ᵥ x) * si (p ⬝ᵥ x_1) * GT τ (x_1 - x)) ≤ ∑ x, ∑ x_1, ((k x_1 * (co (p ⬝ᵥ x) - co (p ⬝ᵥ x + p x_1))) ^ 2 * DD τ L x_1 + (k x_1 * (si (p ⬝ᵥ x) - si (p ⬝ᵥ x + p x_1))) ^ 2 * DD τ L x_1)
  rw [mul_sum _ _ (_ ^ 2)] at this
  --> this : ∑ i, (4 * ∑ i, k i * qq (p i)) ^ 2 * ∑ x, (co (p ⬝ᵥ i) * co (p ⬝ᵥ x) * GT τ (x - i) + si (p ⬝ᵥ i) * si (p ⬝ᵥ x) * GT τ (x - i)) ≤ …
  obtain ⟨x, -, l⟩ := exists_le_of_sum_le univ_nonempty this
  --> x : Fin 3 → ZMod L
  --> l : (4 * ∑ i, k i * qq (p i)) ^ 2 * ∑ x_1, (co (p ⬝ᵥ x) * co (p ⬝ᵥ x_1) * GT τ (x_1 - x) + si (p ⬝ᵥ x) * si (p ⬝ᵥ x_1) * GT τ (x_1 - x)) ≤ ∑ x_1, ((k x_1 * (co (p ⬝ᵥ x) - co (p ⬝ᵥ x + p x_1))) ^ 2 * DD τ L x_1 + (k x_1 * (si (p ⬝ᵥ x) - si (p ⬝ᵥ x + p x_1))) ^ 2 * DD τ L x_1)
  rw [← mul_le_mul_iff_right₀ (a := 4 ^ 2) (by simp), ← mul_assoc, ← mul_pow, mul_sum _ _ (_ ^ 2), Gh,
    ← (Equiv.subRight x).sum_comp]
  --> ⊢ (4 * ∑ i, k i * qq (p i)) ^ 2 * ∑ i, co (p ⬝ᵥ (Equiv.subRight x) i) * GT τ ((Equiv.subRight x) i) ≤ ∑ i, 4 ^ 2 * (DD τ L i * (k i ^ 2 / 4 * qq (p i)))
  refine le_trans (le_of_eq ?_) (l.trans_eq (sum_congr rfl fun i _ => ?_))
  --> ⊢ … = (4 * ∑ i, k i * qq (p i)) ^ 2 * ∑ x_1, (co (p ⬝ᵥ x) * co (p ⬝ᵥ x_1) * GT τ (x_1 - x) + si (p ⬝ᵥ x) * si (p ⬝ᵥ x_1) * GT τ (x_1 - x))
  · congr! 2; simp [trig]; /-> a✝ : x✝ ∈ univ  ⊢ (co (p ⬝ᵥ x✝) * co (p ⬝ᵥ x) + si (p ⬝ᵥ x✝) * si (p ⬝ᵥ x)) * GT τ (x✝ - x) = co (p ⬝ᵥ x) * co (p ⬝ᵥ x✝) * GT τ (x✝ - x) + si (p ⬝ᵥ x) * si (p ⬝ᵥ x✝) * GT τ (x✝ - x) -/ ring
  --> i : Fin 3;  x✝ : i ∈ univ
  --> ⊢ (k i * (co (p ⬝ᵥ x) - co (p ⬝ᵥ x + p i))) ^ 2 * DD τ L i + (k i * (si (p ⬝ᵥ x) - si (p ⬝ᵥ x + p i))) ^ 2 * DD τ L i = …
  · have T (a b : ZMod L) := (trig a b).2.2.1
    --> T : ∀ (a b : ZMod L), co (a - b) = co a * co b + si a * si b
    have a := T (p ⬝ᵥ x + p i) (p ⬝ᵥ x)
    --> a : co (p ⬝ᵥ x + p i - p ⬝ᵥ x) = co (p ⬝ᵥ x + p i) * co (p ⬝ᵥ x) + si (p ⬝ᵥ x + p i) * si (p ⬝ᵥ x)
    have b := T (p ⬝ᵥ x + p i) (p ⬝ᵥ x + p i)
    --> b : co (p ⬝ᵥ x + p i - (p ⬝ᵥ x + p i)) = co (p ⬝ᵥ x + p i) * co (p ⬝ᵥ x + p i) + si (p ⬝ᵥ x + p i) * si (p ⬝ᵥ x + p i)
    have c := T (p ⬝ᵥ x) (p ⬝ᵥ x)
    --> c : co (p ⬝ᵥ x - p ⬝ᵥ x) = co (p ⬝ᵥ x) * co (p ⬝ᵥ x) + si (p ⬝ᵥ x) * si (p ⬝ᵥ x)
    simp at a b c; unfold qq; /-> a : co (p i) = co (p ⬝ᵥ x + p i) * co (p ⬝ᵥ x) + si (p ⬝ᵥ x + p i) * si (p ⬝ᵥ x);  b : 1 = co (p ⬝ᵥ x + p i) * co (p ⬝ᵥ x + p i) + si (p ⬝ᵥ x + p i) * si (p ⬝ᵥ x + p i);  c : 1 = co (p ⬝ᵥ x) * co (p ⬝ᵥ x) + si (p ⬝ᵥ x) * si (p ⬝ᵥ x)  ⊢ … = 4 ^ 2 * (DD τ L i * (k i ^ 2 / 4 * ((1 - co (p i)) / 2))) -/ linear_combination k i ^ 2 * DD τ L i * (2 * a - b - c)

lemma sum_char (b : ZMod L) : ∑ x, ZMod.stdAddChar (x * b) = if b = 0 then (L : ℂ) else 0 := by
  simpa using AddChar.sum_mulShift b (ZMod.isPrimitive_stdAddChar L)
lemma inversion (y : Tor L) : ∑ p, Gh τ p * ∏ i, co (p i * y i) = L ^ 3 * GT τ y := by
  have A (x y : ZMod L) : ∑ p, ZMod.stdAddChar (p * x) * co (p * y) =
      ∑ s : Bool, if x = (if s then 0 - y else 0 + y) then (L / 2 : ℂ) else 0 := by
    simp only [co, Complex.re_eq_add_conj, ← AddChar.map_neg_eq_conj, mul_div_assoc', mul_add (ZMod.stdAddChar _),
      ← AddChar.map_add_eq_mul, ← mul_neg, ← mul_add (_ : ZMod L), ← sum_div, sum_add_distrib, sum_char]
    --> ⊢ ((if x + y = 0 then ↑L else 0) + if x + -y = 0 then ↑L else 0) / 2 = …
    simp [add_eq_zero_iff_eq_neg, add_div, ite_div]
  have C (x : Tor L) : ∑ p, co (p ⬝ᵥ x) * ∏ i, co (p i * y i) = ∑ s, if x = aff s 0 y then (L / 2 : ℝ) ^ 3 else 0 := by
    have := Fintype.prod_congr _ _ fun i => A (x i) (y i)
    --> this : ∏ a, ∑ p, ZMod.stdAddChar (p * x a) * ↑(co (p * y a)) = ∏ a, ∑ s, if x a = if s = true then 0 - y a else 0 + y a then ↑L / 2 else 0
    simp only [Fintype.prod_sum, prod_ite_zero] at this
    --> this : ∑ x_1, ∏ i, ZMod.stdAddChar (x_1 i * x i) * ↑(co (x_1 i * y i)) = ∑ x_1, if ∀ i ∈ univ, x i = if x_1 i = true then 0 - y i else 0 + y i then ∏ i, ↑L / 2 else 0
    have := congrArg Complex.re this
    --> this : (∑ x_1, …).re = (∑ x_1, …).re
    simp only [Complex.re_sum] at this
    --> this : ∑ i, (∏ i_1, ZMod.stdAddChar (i i_1 * x i_1) * ↑(co (i i_1 * y i_1))).re = ∑ i, (if ∀ i_1 ∈ univ, x i_1 = if i i_1 = true then 0 - y i_1 else 0 + y i_1 then ∏ i, ↑L / 2 else 0).re
    refine Eq.trans (sum_congr rfl fun p _ => ?_) (this.trans (sum_congr rfl fun s _ => ?_))
    --> p : Fin 3 → ZMod L;  x✝ : p ∈ univ
    --> ⊢ co (p ⬝ᵥ x) * ∏ i, co (p i * y i) = (∏ i, ZMod.stdAddChar (p i * x i) * ↑(co (p i * y i))).re
    · rw [prod_mul_distrib, ← Complex.ofReal_prod, Complex.re_mul_ofReal]
      --> ⊢ co (p ⬝ᵥ x) * ∏ i, co (p i * y i) = (∏ x_1, ZMod.stdAddChar (p x_1 * x x_1)).re * ∏ i, co (p i * y i)
      simp only [co, dotProduct, Fin.sum_univ_three, Fin.prod_univ_three, AddChar.map_add_eq_mul]
    --> s : Fin 3 → Bool;  x✝ : s ∈ univ
    --> ⊢ (if ∀ i ∈ univ, x i = if s i = true then 0 - y i else 0 + y i then ∏ i, ↑L / 2 else 0).re = …
    · simp [apply_ite Complex.re, funext_iff, aff, pow_succ, Complex.div_re]; congr 1; /-> ⊢ ↑L * ↑L * ↑L * (2 * 2 * 2) / (2 * 2 * (2 * 2) * (2 * 2)) = ↑L / 2 * (↑L / 2) * (↑L / 2) -/ ring
  simp only [Gh, sum_mul, mul_right_comm _ (GT _ _)]
  --> ⊢ ∑ p, ∑ x, (co (p ⬝ᵥ x) * ∏ i, co (p i * y i)) * GT τ x = ↑L ^ 3 * GT τ y
  rw [sum_comm]; simp only [← sum_mul, C]; simp only [sum_mul]
  --> ⊢ ∑ x, ∑ i, (if x = aff i 0 y then (↑L / 2) ^ 3 else 0) * GT τ x = ↑L ^ 3 * GT τ y
  rw [sum_comm]; simp [GT_aff]; /-> ⊢ 8 * ((↑L / 2) ^ 3 * GT τ y) = ↑L ^ 3 * GT τ y -/ ring

attribute [local irreducible] Problem.box
lemma cast_inj_of_lt {a b : ℤ} (h : (a : ZMod L) = b) (l : |b - a| < L) : a = b := by
  have := Int.eq_zero_of_abs_lt_dvd ((ZMod.intCast_eq_intCast_iff_dvd_sub _ _ _).1 h) l; /-> this : b - a = 0 -/ omega
lemma zero_mode (t : Pos1 τ) {β} (l : ∀ i, τ i ≤ tau β i) {n} (h : 2 * n + 5 ≤ L) :
    Gh τ (0 : Tor L) ≤ L ^ 3 * Problem.magnetisation β n + #(Problem.box n) := by
  let π (x : Problem.Site) : Tor L := fun i => x i
  have I {x y} (a : x ∈ Problem.box (n + 1 + 1)) (b : y ∈ Problem.box (n + 1 + 1)) (e : π x = π y) : x = y :=
    funext fun i => cast_inj_of_lt (congrFun e i) (by have := mem_box.1 a i; have := mem_box.1 b i; /-> x y : Problem.Site;  a : x ∈ Problem.box (n + 1 + 1);  b : y ∈ Problem.box (n + 1 + 1);  e : π x = π y;  i : Fin 3;  this✝ : -↑(n + 1 + 1) ≤ x i ∧ x i ≤ ↑(n + 1 + 1);  this : -↑(n + 1 + 1) ≤ y i ∧ y i ≤ ↑(n + 1 + 1)  ⊢ |y i - x i| < ↑L -/ grind)
  have U {n x} (a : x ∈ Problem.box n) : x ∈ Problem.box (n + 1) := by rw [mem_box] at *; /-> a : ∀ (i : Fin 3), -↑n ≤ x i ∧ x i ≤ ↑n  ⊢ ∀ (i : Fin 3), -↑(n + 1) ≤ x i ∧ x i ≤ ↑(n + 1) -/ grind
  have W {n x} (a : x ∈ Problem.box n) (i) : x + Pi.single i 1 ∈ Problem.box (n + 1) ∧ x - Pi.single i 1 ∈ Problem.box (n + 1) := by
    simp only [mem_box, Pi.add_apply, Pi.sub_apply, Pi.single_apply] at *; grind
  have D (x i) : dst (π x, i) = π (dst (x, i)) := by ext; /-> ⊢ dst (π x, i) x✝ = π (dst (x, i)) x✝ -/ simp [dst, π, Pi.single_apply]
  have P {S x} (s : S ∈ (Problem.box n).powerset) (a : x ∈ Problem.box (n + 1 + 1)) : π x ∈ S.image π ↔ x ∈ S :=
    ⟨fun h => by obtain ⟨y, b, e⟩ := mem_image.1 h; rwa [← I (U (U (mem_powerset.1 s b))) a e], mem_image_of_mem _⟩
  have Q {S} (s : S ∈ (Problem.box n).powerset) : WB (fun b => τ b.2) n S = (∏ b ∈ Problem.box (n + 1) ×ˢ univ, (1 + τ b.2)) /
      (∏ b : Edge (ZMod L), (1 + τ b.2)) * WT τ (S.image π) := by
    have p i : 1 + τ i ≠ 0 := by linarith [(t i).1]
    rw [div_mul_comm, ← div_eq_iff (prod_ne_zero_iff.2 fun _ _ => p _)]
    --> ⊢ WB (fun b => τ b.2) n S / ∏ x ∈ Problem.box (n + 1) ×ˢ univ, (1 + τ x.2) = WT τ (image π S) / ∏ b, (1 + τ b.2)
    simp only [WB, WT, Wt, ← prod_div_distrib]
    --> ⊢ ∏ x ∈ Problem.box (n + 1) ×ˢ univ, (1 + τ x.2 * (sp S x.1 * sp S (dst x))) / (1 + τ x.2) = ∏ x, (1 + τ x.2 * (sp (image π S) x.1 * sp (image π S) (dst x))) / (1 + τ x.2)
    refine prod_of_injOn (fun b => (π b.1, b.2)) ?_ (by simp [Set.MapsTo]) ?_ ?_
    --> ⊢ Set.InjOn (fun b => (π b.1, b.2)) ↑(Problem.box (n + 1) ×ˢ univ)
    · intro a i b j e; simp at i j e; /-> a b : (Fin 3 → ℤ) × Fin 3;  i : a.1 ∈ Problem.box (n + 1);  j : b.1 ∈ Problem.box (n + 1);  e : π a.1 = π b.1 ∧ a.2 = b.2  ⊢ a = b -/ exact Prod.ext (I (U i) (U j) e.1) e.2
    --> ⊢ ∀ i ∈ univ, i ∉ (fun b => (π b.1, b.2)) '' ↑(Problem.box (n + 1) ×ˢ univ) → (1 + τ i.2 * (sp (image π S) i.1 * sp (image π S) (dst i))) / (1 + τ i.2) = 1
    · rintro ⟨x, i⟩ - c
      --> x : Tor L;  i : Fin 3;  c : (x, i) ∉ (fun b => (π b.1, b.2)) '' ↑(Problem.box (n + 1) ×ˢ univ)
      --> ⊢ (1 + τ (x, i).2 * (sp (image π S) (x, i).1 * sp (image π S) (dst (x, i)))) / (1 + τ (x, i).2) = 1
      rw [sp, sp, if_neg, if_neg]; /-> ⊢ (1 + τ (x, i).2 * (1 * 1)) / (1 + τ (x, i).2) = 1 -/ simp [p]
      --> ⊢ dst (x, i) ∉ image π S
      all_goals intro h; obtain ⟨y, b, e⟩ := mem_image.1 h; have b := mem_powerset.1 s b
      --> h : dst (x, i) ∈ image π S;  y : Problem.Site;  b✝ : y ∈ S;  e : π y = dst (x, i)
      --> b : y ∈ Problem.box n  ⊢ False
      · refine c ⟨(y - Pi.single i 1, i), by simp [W b], ?_⟩
        --> ⊢ (fun b => (π b.1, b.2)) (y - Pi.single i 1, i) = (x, i)
        have := D (y - Pi.single i 1) i
        --> this : dst (π (y - Pi.single i 1), i) = π (dst (y - Pi.single i 1, i))
        simp only [dst, sub_add_cancel, e, add_left_inj] at this; /-> this : π (y - Pi.single i 1) = x -/ simp only [this]
      --> h : (x, i).1 ∈ image π S;  y : Problem.Site;  b✝ : y ∈ S;  e : π y = (x, i).1;  b : y ∈ Problem.box n
      --> ⊢ False
      · exact c ⟨(y, i), by simp [U b], by simp [e]⟩
    --> ⊢ ∀ i ∈ Problem.box (n + 1) ×ˢ univ, (1 + τ i.2 * (sp S i.1 * sp S (dst i))) / (1 + τ i.2) = (1 + τ (π i.1, i.2).2 * (sp (image π S) (π i.1, i.2).1 * sp (image π S) (dst (π i.1, i.2)))) / (1 + τ (π i.1, i.2).2)
    · rintro ⟨x, i⟩ a; simp at a
      --> x : Fin 3 → ℤ;  i : Fin 3;  a : x ∈ Problem.box (n + 1)
      --> ⊢ (1 + τ (x, i).2 * (sp S (x, i).1 * sp S (dst (x, i)))) / (1 + τ (x, i).2) = (1 + τ (π (x, i).1, (x, i).2).2 * (sp (image π S) (π (x, i).1, (x, i).2).1 * sp (image π S) (dst (π (x, i).1, (x, i).2)))) / (1 + τ (π (x, i).1, (x, i).2).2)
      simp only [D]; simp only [dst, sp, P s (U a), P s (W a i).1]; /-> ⊢ (1 + τ i * ((if x ∈ S then -1 else 1) * if x + Pi.single i 1 ∈ S then -1 else 1)) / (1 + τ i) = (1 + τ i * ((if x ∈ S then -1 else 1) * if x + Pi.single i 1 ∈ S then -1 else 1)) / (1 + τ i) -/ congr!
  have E : Ex ((Problem.box n).image π) (WT τ) (fun S => sp S 0) ≤ Problem.magnetisation β n := by
    rw [mag_eq, WB]
    --> ⊢ … ≤ Ex (Problem.box n) (Wt Prod.fst dst (fun b => tau β b.2) (Problem.box (n + 1) ×ˢ univ)) fun S => sp S 0
    refine le_trans (le_of_eq ?_) (wt_mono (B := Edge ℤ) Prod.fst dst (ρ := fun b => tau β b.2) (τ := fun b => τ b.2) (fun b => ⟨(t _).1.le, l _, tau_lt _ _⟩) _ (chr_sp _).pd)
    --> ⊢ … = Ex (Problem.box n) (Wt Prod.fst dst (fun b => τ b.2) (Problem.box (n + 1) ×ˢ univ)) fun S => sp S 0
    have J : Set.InjOn (image π) (Problem.box n).powerset := fun S s T t e => by
      --> S : Finset Problem.Site;  s : S ∈ ↑(Problem.box n).powerset;  T : Finset Problem.Site
      --> t : T ∈ ↑(Problem.box n).powerset;  e : image π S = image π T  ⊢ S = T
      ext x; constructor <;> intro h
      --> x : Problem.Site;  h : x ∈ S  ⊢ x ∈ T
      · have := U (U (mem_powerset.1 s h)); /-> this : x ∈ Problem.box (n + 1 + 1) -/ rwa [← P t this, ← e, P s this]
      --> x : Problem.Site;  h : x ∈ T  ⊢ x ∈ S
      · have := U (U (mem_powerset.1 t h)); rwa [← P s this, e, P t this]
    simp only [Ex, powerset_image, sum_image J]; rw [← WB, show (0 : Tor L) = π 0 by ext; /-> x✝ : Fin 3  ⊢ 0 x✝ = π 0 x✝ -/ simp [π]]
    --> ⊢ (∑ x ∈ (Problem.box n).powerset, sp (image π x) (π 0) * WT τ (image π x)) / ∑ x ∈ (Problem.box n).powerset, WT τ (image π x) = (∑ x ∈ (Problem.box n).powerset, sp x 0 * WB (fun b => τ b.2) n x) / ∑ S ∈ (Problem.box n).powerset, WB (fun b => τ b.2) n S
    have z : 0 ∈ Problem.box (n + 1 + 1) := by simp [mem_box]; /-> ⊢ -1 ≤ 1 + ↑n ∧ 0 ≤ ↑n + 1 + 1 -/ omega
    simp +contextual only [Q, mul_left_comm _ (_ / _), sp, P, z]
    --> ⊢ (∑ x ∈ (Problem.box n).powerset, (if 0 ∈ x then -1 else 1) * WT τ (image π x)) / … = (∑ x ∈ (Problem.box n).powerset, ((∏ b ∈ Problem.box (n + 1) ×ˢ univ, (1 + τ b.2)) / ∏ b, (1 + τ b.2)) * ((if 0 ∈ x then -1 else 1) * WT τ (image π x))) / ∑ x ∈ (Problem.box n).powerset, ((∏ b ∈ Problem.box (n + 1) ×ˢ univ, (1 + τ b.2)) / ∏ b, (1 + τ b.2)) * WT τ (image π x)
    rw [← mul_sum, ← mul_sum, mul_div_mul_left]
    --> ⊢ (∏ b ∈ Problem.box (n + 1) ×ˢ univ, (1 + τ b.2)) / ∏ b, (1 + τ b.2) ≠ 0
    apply div_ne_zero <;> exact prod_ne_zero_iff.2 fun b _ => by linarith [(t b.2).1]
  trans ∑ x, (Problem.magnetisation β n + if x ∈ (Problem.box n).image π then 1 else 0)
  --> ⊢ Gh τ 0 ≤ ∑ x, (Problem.magnetisation β n + if x ∈ image π (Problem.box n) then 1 else 0)
  · refine sum_le_sum fun x _ => ?_
    --> x : Fin 3 → ZMod L;  x✝ : x ∈ univ
    --> ⊢ co (0 ⬝ᵥ x) * GT τ x ≤ Problem.magnetisation β n + if x ∈ image π (Problem.box n) then 1 else 0
    simp only [zero_dotProduct, co_zero, one_mul]; split_ifs with c
    --> c : x ∈ image π (Problem.box n)  ⊢ GT τ x ≤ Problem.magnetisation β n + 1
    · exact le_add_of_nonneg_of_le ((t.fer.gks1 (chr_sp _).pd).trans E) (t.fer.le_one (chr2 _ _))
    --> c : x ∉ image π (Problem.box n)  ⊢ GT τ x ≤ Problem.magnetisation β n + 0
    · refine (t.fer.le_sub (chr2 _ _).pd (subset_univ _)).trans ((ex_congr fun S s => ?_).trans_le (by simpa using E))
      --> S : Finset (Tor L);  s : S ⊆ image π (Problem.box n)  ⊢ sp S 0 * sp S x = sp S 0
      rw [sp.eq_1 S x, if_neg fun h => c (s h), mul_one]
  --> ⊢ ∑ x, (Problem.magnetisation β n + if x ∈ image π (Problem.box n) then 1 else 0) ≤ …
  · rw [sum_add_distrib, sum_ite_mem]; /-> ⊢ ∑ x, Problem.magnetisation β n + ∑ i ∈ univ ∩ image π (Problem.box n), 1 ≤ … -/ simp [card_image_le]
end Ising

end
end

section -- I.Green


/-! Integrating the infrared bound against trigonometric polynomials. -/
noncomputable section
namespace Ising
open Finset Filter Numerics Real
attribute [local irreducible] Problem.box Numerics.NT

def FC (f : ℝ → ℝ) (μ : ℕ → ℝ) :=
  ∀ a : ℕ, ∀ᶠ L : ℕ in atTop, ∀ [NeZero L], ∑ p : ZMod L, f (qq p) * co (p * (a : ZMod L)) = L * μ a
lemma FC.congr {f g μ ν} (h : FC f μ) (a : ∀ q, f q = g q) (b : ∀ a, μ a = ν a) : FC g ν := funext a ▸ funext b ▸ h
lemma fc_one : FC (fun _ => 1) (bin0 0) := fun a => (eventually_gt_atTop a).mono fun L l _ => by
  --> ⊢ ∑ p, (fun x => 1) (qq p) * co (p * ↑a) = ↑L * bin0 0 a
  simp only [one_mul, co, ← Complex.re_sum, sum_char, ZMod.natCast_eq_zero_iff]
  --> ⊢ (if L ∣ a then ↑L else 0).re = ↑L * bin0 0 a
  cases a <;> simp [bin0, Nat.not_dvd_of_pos_of_lt, l]
lemma FC.add {f g μ ν} (h : FC f μ) (k : FC g ν) (c : ℝ) : FC (fun q => f q + c * g q) fun a => μ a + c * ν a :=
  fun a => by
  --> ⊢ ∀ᶠ (L : ℕ) in atTop, ∀ [inst : NeZero L], ∑ p, (fun q => f q + c * g q) (qq p) * co (p * ↑a) = ↑L * (fun a => μ a + c * ν a) a
  filter_upwards [h a, k a] with L h k _
  --> L : ℕ;  h : ∀ [inst : NeZero L], ∑ p, f (qq p) * co (p * ↑a) = ↑L * μ a
  --> k : ∀ [inst : NeZero L], ∑ p, g (qq p) * co (p * ↑a) = ↑L * ν a
  --> ⊢ ∑ p, (f (qq p) + c * g (qq p)) * co (p * ↑a) = ↑L * (μ a + c * ν a)
  simp only [add_mul, sum_add_distrib, mul_assoc, ← mul_sum, h, k]; /-> ⊢ ↑L * μ a + c * (↑L * ν a) = ↑L * (μ a + c * ν a) -/ ring
lemma FC.mul {f μ} (h : FC f μ) :
    FC (fun q => q * f q) fun a => (2 * μ a - μ (a + 1) - μ (if a = 0 then 1 else a - 1)) / 4 := fun a => by
  --> ⊢ ∀ᶠ (L : ℕ) in atTop, ∀ [inst : NeZero L], ∑ p, (fun q => q * f q) (qq p) * co (p * ↑a) = ↑L * (fun a => (2 * μ a - μ (a + 1) - μ (if a = 0 then 1 else a - 1)) / 4) a
  filter_upwards [h a, h (a + 1), h (if a = 0 then 1 else a - 1)] with L h k l _
  --> L : ℕ;  h : ∀ [inst : NeZero L], ∑ p, f (qq p) * co (p * ↑a) = ↑L * μ a
  --> k : ∀ [inst : NeZero L], ∑ p, f (qq p) * co (p * ↑(a + 1)) = ↑L * μ (a + 1)
  --> l : ∀ [inst : NeZero L], ∑ p, f (qq p) * co (p * ↑(if a = 0 then 1 else a - 1)) = ↑L * μ (if a = 0 then 1 else a - 1)
  --> ⊢ ∑ p, qq p * f (qq p) * co (p * ↑a) = ↑L * ((2 * μ a - μ (a + 1) - μ (if a = 0 then 1 else a - 1)) / 4)
  rw [mul_div_assoc', mul_sub, mul_sub, mul_left_comm, ← h, ← k, ← l, mul_sum, ← sum_sub_distrib, ← sum_sub_distrib, sum_div]
  --> ⊢ ∑ p, qq p * f (qq p) * co (p * ↑a) = ∑ i, (2 * (f (qq i) * co (i * ↑a)) - f (qq i) * co (i * ↑(a + 1)) - f (qq i) * co (i * ↑(if a = 0 then 1 else a - 1))) / 4
  refine sum_congr rfl fun p _ => ?_
  --> p : ZMod L;  x✝ : p ∈ univ
  --> ⊢ qq p * f (qq p) * co (p * ↑a) = (2 * (f (qq p) * co (p * ↑a)) - f (qq p) * co (p * ↑(a + 1)) - f (qq p) * co (p * ↑(if a = 0 then 1 else a - 1))) / 4
  split_ifs with e
  --> e : a = 0  ⊢ qq p * f (qq p) * co (p * ↑a) = (… - f (qq p) * co (p * ↑1)) / 4
  · simp [e, qq]; /-> ⊢ (1 - co p) / 2 * f ((1 - co p) / 2) = (2 * f ((1 - co p) / 2) - f ((1 - co p) / 2) * co p - f ((1 - co p) / 2) * co p) / 4 -/ ring
  --> e : ¬a = 0  ⊢ qq p * f (qq p) * co (p * ↑a) = (… - f (qq p) * co (p * ↑(a - 1))) / 4
  · rw [Nat.cast_sub (by omega)]; simp [mul_add, mul_sub, trig, qq]; /-> ⊢ (1 - co p) / 2 * f ((1 - co p) / 2) * co (p * ↑a) = (2 * (f ((1 - co p) / 2) * co (p * ↑a)) - (f ((1 - co p) / 2) * (co (p * ↑a) * co p) - f ((1 - co p) / 2) * (si (p * ↑a) * si p)) - (f ((1 - co p) / 2) * (co (p * ↑a) * co p) + f ((1 - co p) / 2) * (si (p * ↑a) * si p))) / 4 -/ ring
lemma fc_pow (n : ℕ) : FC (fun q => (1 - q) ^ n) (bin0 n) := by
  induction n with
  --> ⊢ FC (fun q => (1 - q) ^ 0) (bin0 0)
  | zero => simpa using fc_one
  | succ n i =>
    --> i : FC (fun q => (1 - q) ^ n) (bin0 n)  ⊢ FC (fun q => (1 - q) ^ (n + 1)) (bin0 (n + 1))
    refine (i.add i.mul (-1)).congr (fun q => by ring) fun a => ?_
    --> a : ℕ
    --> ⊢ bin0 n a + -1 * ((2 * bin0 n a - bin0 n (a + 1) - bin0 n (if a = 0 then 1 else a - 1)) / 4) = bin0 (n + 1) a
    unfold bin0; rw [show 2 * (n + 1) = 2 * n + 1 + 1 by ring, add_right_comm n, Nat.choose_succ_succ']
    --> ⊢ ↑((2 * n).choose (n + a)) / 4 ^ n + -1 * ((2 * (↑((2 * n).choose (n + a)) / 4 ^ n) - ↑((2 * n).choose (n + (a + 1))) / 4 ^ n - ↑((2 * n).choose (n + if a = 0 then 1 else a - 1)) / 4 ^ n) / 4) = ↑((2 * n + 1).choose (n + a) + (2 * n + 1).choose (n + a + 1)) / 4 ^ (n + 1)
    cases a
    --> ⊢ ↑((2 * n).choose (n + 0)) / 4 ^ n + -1 * ((2 * (↑((2 * n).choose (n + 0)) / 4 ^ n) - ↑((2 * n).choose (n + (0 + 1))) / 4 ^ n - ↑((2 * n).choose (n + if 0 = 0 then 1 else 0 - 1)) / 4 ^ n) / 4) = ↑((2 * n + 1).choose (n + 0) + (2 * n + 1).choose (n + 0 + 1)) / 4 ^ (n + 1)
    · rw [add_zero, ← Nat.choose_symm_half]; simp [Nat.choose_succ_succ']; /-> ⊢ ↑((2 * n).choose n) / 4 ^ n + -((2 * (↑((2 * n).choose n) / 4 ^ n) - ↑((2 * n).choose (n + 1)) / 4 ^ n - ↑((2 * n).choose (n + 1)) / 4 ^ n) / 4) = (↑((2 * n).choose n) + ↑((2 * n).choose (n + 1)) + (↑((2 * n).choose n) + ↑((2 * n).choose (n + 1)))) / 4 ^ (n + 1) -/ ring
    --> ⊢ ↑((2 * n).choose (n + (n✝ + 1))) / 4 ^ n + -1 * ((2 * (↑((2 * n).choose (n + (n✝ + 1))) / 4 ^ n) - ↑((2 * n).choose (n + (n✝ + 1 + 1))) / 4 ^ n - ↑((2 * n).choose (n + if n✝ + 1 = 0 then 1 else n✝ + 1 - 1)) / 4 ^ n) / 4) = ↑((2 * n + 1).choose (n + (n✝ + 1)) + (2 * n + 1).choose (n + (n✝ + 1) + 1)) / 4 ^ (n + 1)
    · simp [← add_assoc, Nat.choose_succ_succ']; /-> ⊢ ↑((2 * n).choose (n + n✝ + 1)) / 4 ^ n + -((2 * (↑((2 * n).choose (n + n✝ + 1)) / 4 ^ n) - ↑((2 * n).choose (n + n✝ + 1 + 1)) / 4 ^ n - ↑((2 * n).choose (n + n✝)) / 4 ^ n) / 4) = (↑((2 * n).choose (n + n✝)) + ↑((2 * n).choose (n + n✝ + 1)) + ↑((2 * n).choose (n + n✝ + 1)) + ↑((2 * n).choose (n + n✝ + 1 + 1))) / 4 ^ (n + 1) -/ ring

lemma fc_mom {t : ℝ} (h : 0 ≤ t) : ∃ f, FC f (mom t) ∧ ∀ q, 0 ≤ q ∧ q ≤ 1 → exp (-(t * q)) ≤ f q := by
  unfold mom; split_ifs
  --> h✝ : t < 10000
  --> ⊢ ∃ f, (FC f fun a => bin0 0 a + rexp (-t) * ∑ m ∈ range (cnt t), t ^ m * bin1 m a) ∧ …
  · generalize cnt t = N
    --> N : ℕ  ⊢ ∃ f, (FC f fun a => bin0 0 a + rexp (-t) * ∑ m ∈ range N, t ^ m * bin1 m a) ∧ …
    refine ⟨_, fc_one.add (g := fun q => ∑ m ∈ range N, t ^ m * (((1 - q) ^ m - 1) / m.factorial)) ?_ _, fun q ⟨a, b⟩ => ?_⟩
    --> ⊢ FC (fun q => ∑ m ∈ range N, t ^ m * (((1 - q) ^ m - 1) / ↑m.factorial)) fun a => ∑ m ∈ range N, t ^ m * bin1 m a
    · induction N with
      --> ⊢ FC (fun q => ∑ m ∈ range 0, …) fun a => ∑ m ∈ range 0, t ^ m * bin1 m a
      | zero => simp [FC]
      | succ n i =>
        --> n : ℕ
        --> i : FC (fun q => ∑ m ∈ range n, t ^ m * (((1 - q) ^ m - 1) / ↑m.factorial)) fun a => ∑ m ∈ range n, t ^ m * bin1 m a
        --> ⊢ FC (fun q => ∑ m ∈ range (n + 1), …) fun a => ∑ m ∈ range (n + 1), t ^ m * bin1 m a
        apply ((i.add (fc_pow n) (t ^ n / n.factorial)).add fc_one (-t ^ n / n.factorial)).congr <;>
          intro q <;> simp only [sum_range_succ, bin1] <;> ring
    --> q : ℝ;  x✝ : 0 ≤ q ∧ q ≤ 1;  a : 0 ≤ q;  b : q ≤ 1
    --> ⊢ rexp (-(t * q)) ≤ 1 + rexp (-t) * ∑ m ∈ range N, t ^ m * (((1 - q) ^ m - 1) / ↑m.factorial)
    · have := sum_le_hasSum (range N) (fun i _ => sub_nonneg.2 (by gcongr <;> nlinarith))
        ((NormedSpace.expSeries_div_hasSum_exp t).sub (NormedSpace.expSeries_div_hasSum_exp (t * (1 - q))))
      --> this : ∑ i ∈ range N, (t ^ i / ↑i.factorial - (t * (1 - q)) ^ i / ↑i.factorial) ≤ NormedSpace.exp t - NormedSpace.exp (t * (1 - q))
      have := mul_le_mul_of_nonneg_left this (exp_pos (-t)).le
      --> this : rexp (-t) * … ≤ rexp (-t) * (NormedSpace.exp t - NormedSpace.exp (t * (1 - q)))
      simp only [← exp_eq_exp_ℝ, mul_pow] at this
      --> this : rexp (-t) * ∑ x ∈ range N, (t ^ x / ↑x.factorial - t ^ x * (1 - q) ^ x / ↑x.factorial) ≤ rexp (-t) * (rexp t - rexp (t * (1 - q)))
      simp only [mul_div_assoc']; simp [mul_sub, ← exp_add, sub_div, add_sub] at this ⊢; /-> this : rexp (-t) * ∑ x ∈ range N, t ^ x / ↑x.factorial ≤ 1 - rexp (-(t * q)) + rexp (-t) * ∑ x ∈ range N, t ^ x * (1 - q) ^ x / ↑x.factorial  ⊢ rexp (-(t * q)) ≤ 1 + rexp (-t) * ∑ x ∈ range N, t ^ x * (1 - q) ^ x / ↑x.factorial - rexp (-t) * ∑ x ∈ range N, t ^ x / ↑x.factorial -/ linarith
  --> h✝ : ¬t < 10000  ⊢ ∃ f, (FC f fun a => bin0 (deg t) a + rexp (↑(deg t) - t) * bin0 0 a) ∧ …
  · generalize deg t = n
    --> n : ℕ
    --> ⊢ ∃ f, (FC f fun a => bin0 n a + rexp (↑n - t) * bin0 0 a) ∧ ∀ (q : ℝ), 0 ≤ q ∧ q ≤ 1 → rexp (-(t * q)) ≤ f q
    refine ⟨_, (fc_pow n).add fc_one _, fun q ⟨a, b⟩ => ?_⟩
    --> q : ℝ;  x✝ : 0 ≤ q ∧ q ≤ 1;  a : 0 ≤ q;  b : q ≤ 1
    --> ⊢ rexp (-(t * q)) ≤ (1 - q) ^ n + rexp (↑n - t) * 1
    by_cases! c : t * (1 - q) ≤ n
    --> c : t * (1 - q) ≤ ↑n
    · exact le_add_of_nonneg_of_le (by bound) (by simp; /-> ⊢ t ≤ ↑n + t * q -/ linarith)
    --> c : ↑n < t * (1 - q)
    have p : 0 < 1 - q := pos_of_mul_pos_right (n.cast_nonneg.trans_lt c) h
    refine le_add_of_le_of_nonneg ?_ (by positivity)
    --> ⊢ rexp (-(t * q)) ≤ (1 - q) ^ n
    rw [← le_log_iff_exp_le (by positivity), log_pow]; grw [← one_sub_inv_le_log_of_pos p]
    --> ⊢ -(t * q) ≤ ↑n * (1 - (1 - q)⁻¹)
    field_simp; /-> ⊢ -(t * q * (1 - q)) ≤ ↑n * (1 - q - 1) -/ nlinarith

lemma trapezoid {x : ℝ} (h : 0 ≤ x) : exp x - 1 ≤ x * (exp x + 1) / 2 := by
  have := monotone_of_hasDerivAt_nonneg (fun x => (((hasDerivAt_id' x).mul ((hasDerivAt_exp x).add_const 1)).div_const 2).sub
    (hasDerivAt_exp x)) (fun x => by
      --> h : 0 ≤ x✝  ⊢ 0 x ≤ (fun x => (1 * (rexp x + 1) + x * rexp x) / 2 - rexp x) x
      have := mul_le_mul_of_nonneg_left (add_one_le_exp (-x)) (exp_pos x).le
      --> this : rexp x * (-x + 1) ≤ rexp x * rexp (-x)
      simp [← exp_add] at this ⊢; linarith) h
  --> this : ((fun x => ((fun x => x) * fun x => rexp x + 1) x / 2) - rexp) 0 ≤ ((fun x => ((fun x => x) * fun x => rexp x + 1) x / 2) - rexp) x
  simp at this; /-> this : rexp x ≤ x * (rexp x + 1) / 2 + 1 -/ linarith
def WW (J : ℕ) (E : ℕ → ℝ) := ∑ j ∈ range J, (tt (j + 1) ^ 2 - tt j ^ 2) / 4 * (E j + E (j + 1))
lemma tt_nn (j) : 0 ≤ tt j := sub_nonneg.2 (one_le_pow₀ (by norm_num))
lemma tt_le (j) : tt j ≤ tt (j + 1) := by unfold tt; /-> ⊢ 1.01 ^ j - 1 ≤ 1.01 ^ (j + 1) - 1 -/ gcongr <;> norm_num
lemma WW_ge {a : ℝ} (h : 0 ≤ a) (J) : 1 ≤ a ^ 2 * WW J (fun j => exp (-(tt j * a))) + (tt J * a + 1) * exp (-(tt J * a)) := by
  induction J with
  --> ⊢ 1 ≤ (a ^ 2 * WW 0 fun j => rexp (-(tt j * a))) + (tt 0 * a + 1) * rexp (-(tt 0 * a))
  | zero => simp [WW, tt]
  | succ j i =>
    --> j : ℕ;  i : 1 ≤ (a ^ 2 * WW j fun j => rexp (-(tt j * a))) + (tt j * a + 1) * rexp (-(tt j * a))
    --> ⊢ 1 ≤ (a ^ 2 * WW (j + 1) fun j => rexp (-(tt j * a))) + (tt (j + 1) * a + 1) * rexp (-(tt (j + 1) * a))
    rw [WW, sum_range_succ, ← WW]
    --> ⊢ 1 ≤ a ^ 2 * ((WW j fun x => rexp (-(tt x * a))) + (tt (j + 1) ^ 2 - tt j ^ 2) / 4 * (rexp (-(tt j * a)) + rexp (-(tt (j + 1) * a)))) + …
    have t := trapezoid (mul_nonneg (sub_nonneg.2 (tt_le j)) h)
    --> t : rexp ((tt (j + 1) - tt j) * a) - 1 ≤ (tt (j + 1) - tt j) * a * (rexp ((tt (j + 1) - tt j) * a) + 1) / 2
    rw [show -(tt j * a) = (tt (j + 1) - tt j) * a + -(tt (j + 1) * a) by ring, exp_add] at *
    --> i : 1 ≤ … + (tt j * a + 1) * (rexp ((tt (j + 1) - tt j) * a) * rexp (-(tt (j + 1) * a)))
    --> ⊢ 1 ≤ a ^ 2 * ((WW j fun x => rexp (-(tt x * a))) + (tt (j + 1) ^ 2 - tt j ^ 2) / 4 * (rexp ((tt (j + 1) - tt j) * a) * rexp (-(tt (j + 1) * a)) + rexp (-(tt (j + 1) * a)))) + …
    have := tt_nn j; have := tt_nn (j + 1)
    --> this✝ : 0 ≤ tt j;  this : 0 ≤ tt (j + 1)
    linear_combination i + exp (-(tt (j + 1) * a)) * (1 + (tt j + tt (j + 1)) * a / 2) * t

variable {L : ℕ} [NeZero L] {τ : Fin 3 → ℝ}
lemma qq_ge (z : ZMod L) : 4 * (z.valMinAbs / L : ℝ) ^ 2 ≤ qq z := by
  have l : (0 : ℝ) < L := mod_cast NeZero.pos L
  have e : co z = cos (π * (z.valMinAbs * 2 / L)) := by
    conv_lhs => rw [← z.coe_valMinAbs, co, ZMod.stdAddChar_coe]
    --> ⊢ (Complex.exp (2 * ↑π * Complex.I * ↑z.valMinAbs / ↑L)).re = cos (π * (↑z.valMinAbs * 2 / ↑L))
    rw [← Complex.exp_ofReal_mul_I_re]; push_cast; /-> ⊢ … = (Complex.exp (↑π * (↑z.valMinAbs * 2 / ↑L) * Complex.I)).re -/ ring_nf
  rw [qq, e]; grw [cos_le_one_sub_mul_cos_sq]
  --> ⊢ 4 * (↑z.valMinAbs / ↑L) ^ 2 ≤ (1 - (1 - 2 / π ^ 2 * (π * (↑z.valMinAbs * 2 / ↑L)) ^ 2)) / 2
  · apply le_of_eq; field_simp; /-> ⊢ 4 * ↑z.valMinAbs ^ 2 * 2 = ↑L ^ 2 - (↑L ^ 2 - ↑z.valMinAbs ^ 2 * 2 ^ 3) -/ ring
  --> ⊢ |π * (↑z.valMinAbs * 2 / ↑L)| ≤ π
  · rw [abs_mul, abs_div, abs_of_pos pi_pos, abs_of_pos l]
    --> ⊢ π * (|↑z.valMinAbs * 2| / ↑L) ≤ π
    exact mul_le_of_le_one_right pi_pos.le ((div_le_one l).2 (mod_cast abs_le.2 ⟨z.valMinAbs_mem_Ioc.1.le, z.valMinAbs_mem_Ioc.2⟩))
lemma shell_sum {F : Problem.Site → ℝ} {u : ℝ} (p : 0 < u)
    (h : ∀ x i (r : ℕ), 0 < r → (r : ℤ) ≤ |x i| → F x ≤ 4 * L ^ 2 / (r * (1 + u * r)) ^ 2) (n : ℕ) :
    ∑ x ∈ Problem.box n, F x ≤ F 0 + 104 * L ^ 2 * (n / (1 + u * n)) := by
  induction n with
  --> ⊢ ∑ x ∈ Problem.box 0, F x ≤ F 0 + 104 * ↑L ^ 2 * (↑0 / (1 + u * ↑0))
  | zero => simp [Problem.box, Pi.zero_def]
  | succ n i =>
    --> i : ∑ x ∈ Problem.box n, F x ≤ F 0 + 104 * ↑L ^ 2 * (↑n / (1 + u * ↑n))
    --> ⊢ ∑ x ∈ Problem.box (n + 1), F x ≤ F 0 + 104 * ↑L ^ 2 * (↑(n + 1) / (1 + u * ↑(n + 1)))
    have s : Problem.box n ⊆ Problem.box (n + 1) := fun x => by simp only [mem_box]; /-> x : Problem.Site  ⊢ (∀ (i : Fin 3), -↑n ≤ x i ∧ x i ≤ ↑n) → ∀ (i : Fin 3), -↑(n + 1) ≤ x i ∧ x i ≤ ↑(n + 1) -/ grind
    have c (n) : #(Problem.box n) = (2 * n + 1) ^ 3 := by simp [Problem.box]; /-> ⊢ (↑n + 1 + ↑n).toNat = 2 * n + 1 -/ omega
    have c : #(Problem.box (n + 1) \ Problem.box n) ≤ 26 * (n + 1) ^ 2 := by
      rw [card_sdiff_of_subset s, c, c, tsub_le_iff_right]; ring_nf; /-> ⊢ 27 + n * 54 + n ^ 2 * 36 + n ^ 3 * 8 ≤ 27 + n * 58 + n ^ 2 * 38 + n ^ 3 * 8 -/ omega
    rw [← sum_sdiff s]
    --> ⊢ ∑ x ∈ Problem.box (n + 1) \ Problem.box n, F x + ∑ x ∈ Problem.box n, F x ≤ …
    grw [i, sum_le_card_nsmul _ _ (4 * L ^ 2 / ((n + 1) * (1 + u * (n + 1))) ^ 2), c]
    --> ⊢ (26 * (n + 1) ^ 2) • (4 * ↑L ^ 2 / ((↑n + 1) * (1 + u * (↑n + 1))) ^ 2) + (F 0 + 104 * ↑L ^ 2 * (↑n / (1 + u * ↑n))) ≤ …
    · simp; field_simp; /-> ⊢ 26 * 4 * ↑L ^ 2 * (1 + ↑n * u) + (1 + (↑n + 1) * u) ^ 2 * (F 0 * (1 + ↑n * u) + ↑n * ↑L ^ 2 * 104) ≤ (1 + (↑n + 1) * u) * (1 + ↑n * u) * ((1 + (↑n + 1) * u) * F 0 + (↑n + 1) * ↑L ^ 2 * 104) -/ linear_combination 104 * L ^ 2 * p.le
    --> ⊢ ∀ x ∈ Problem.box (n + 1) \ Problem.box n, F x ≤ 4 * ↑L ^ 2 / ((↑n + 1) * (1 + u * (↑n + 1))) ^ 2
    · intro x m
      --> x : Problem.Site;  m : x ∈ Problem.box (n + 1) \ Problem.box n
      obtain ⟨i, m⟩ := not_forall.1 (mt mem_box.2 (mem_sdiff.1 m).2)
      --> i : Fin 3;  m : ¬(-↑n ≤ x i ∧ x i ≤ ↑n)
      simpa using h x i (n + 1) (by simp) (by grind)

lemma kk_ge (i) : 1 / 8 ≤ kk i := by unfold kk; /-> ⊢ 1 / 8 ≤ if i = 0 then 0.3475 else if i = 1 then 0.2535 else 0.1625 -/ split_ifs <;> norm_num
lemma DD_nn (t : Pos1 τ) (i) : 0 ≤ DD τ L i := by
  unfold DD GT; grw [t.fer.le_one (chr2 _ _)]; have := (t i).1; field_simp; /-> this : 0 < τ i  ⊢ 0 * τ i ≤ τ i ^ 2 + 1 - τ i * 2 -/ nlinarith [sq_nonneg (τ i - 1)]
def Gup (τ : Fin 3 → ℝ) (p : Tor L) (E : ℕ → ℝ) := (∑ i, DD τ L i * (kk i ^ 2 / 4 * qq (p i))) * WW NT E
lemma tail_sum (h : Even L) (t : Pos1 τ) (c : ∀ i, (τ i + 1 / τ i) * kk i ≤ 2) (T : 20000000000000000 ≤ tt NT)
    (E : Tor L → ℕ → ℝ) (e : ∀ p j, exp (-(tt j * ∑ i : Fin 3, kk i * qq (p i))) ≤ E p j) :
    ∑ p, max 0 (Gh τ p - Gup τ p (E p)) ≤ max 0 (Gh τ (0 : Tor L)) + 1.04e-6 * L ^ 3 := by
  have l : (0 : ℝ) < L := mod_cast NeZero.pos L
  let F p := max 0 (Gh τ p - Gup τ p (E p))
  have := shell_sum (L := L) (F := fun x => ∑ p : Tor L with (fun i => (p i).valMinAbs) = x, F p) (u := 1e8 / L) (by positivity) ?_ L
  --> this : ∑ x ∈ Problem.box L, ∑ p with (fun i => (p i).valMinAbs) = x, F p ≤ ∑ p with (fun i => (p i).valMinAbs) = 0, F p + 104 * ↑L ^ 2 * (↑L / (1 + 1e8 / ↑L * ↑L))
  · rw [sum_fiberwise_of_maps_to fun p _ => mem_box.2 fun i => by have := (p i).valMinAbs_mem_Ioc; grind] at this
    --> this : ∑ i, F i ≤ ∑ p with (fun i => (p i).valMinAbs) = 0, F p + 104 * ↑L ^ 2 * (↑L / (1 + 1e8 / ↑L * ↑L))
    refine this.trans (add_le_add ?_ (by field_simp; /-> ⊢ 104 ≤ (1 + 1e8) * 104e-8 -/ norm_num))
    --> ⊢ ∑ p with (fun i => (p i).valMinAbs) = 0, F p ≤ max 0 (Gh τ 0)
    rw [sum_eq_single 0] <;> simp +contextual [funext_iff, F, Gup, qq]
  --> ⊢ ∀ (x : Problem.Site) (i : Fin 3) (r : ℕ), 0 < r → ↑r ≤ |x i| → ∑ p with (fun i => (p i).valMinAbs) = x, F p ≤ 4 * ↑L ^ 2 / (↑r * (1 + 1e8 / ↑L * ↑r)) ^ 2
  intro x i r r0 m
  --> x : Problem.Site;  i : Fin 3;  r : ℕ;  r0 : 0 < r;  m : ↑r ≤ |x i|
  refine (sum_le_card_nsmul _ _ _ fun p hp => max_le (by positivity) ?_).trans
    ((nsmul_le_nsmul_left (by positivity) (card_le_one.2 fun a i b j => funext fun k =>
      ZMod.injective_valMinAbs (congrFun ((mem_filter.1 i).2.trans (mem_filter.1 j).2.symm) k))).trans_eq (one_nsmul _))
  --> p : Tor L;  hp : p ∈ {p | (fun i => (p i).valMinAbs) = x}
  --> ⊢ Gh τ p - Gup τ p (E p) ≤ 4 * ↑L ^ 2 / (↑r * (1 + 1e8 / ↑L * ↑r)) ^ 2
  obtain rfl := (mem_filter.1 hp).2
  --> m : ↑r ≤ |(fun i => (p i).valMinAbs) i|
  --> hp : p ∈ {p_1 | (fun i => (p_1 i).valMinAbs) = fun i => (p i).valMinAbs}
  have k0 i : 0 ≤ kk i := by linarith [kk_ge i]
  have q0 i := (qq_mem (p i)).1
  --> q0 : ∀ (i : Fin 3), 0 ≤ qq (p i)
  have A : (r / L : ℝ) ^ 2 / 2 ≤ ∑ i : Fin 3, kk i * qq (p i) := by
    refine le_trans ?_ (single_le_sum (fun i _ => mul_nonneg (k0 _) (q0 i)) (mem_univ i))
    --> ⊢ (↑r / ↑L) ^ 2 / 2 ≤ kk ↑i * qq (p i)
    have : (r : ℝ) ^ 2 ≤ (p i).valMinAbs ^ 2 := sq_le_sq.2 (by rw [Nat.abs_cast]; /-> ⊢ ↑r ≤ |↑(p i).valMinAbs| -/ exact_mod_cast m)
    grw [← kk_ge, ← qq_ge, div_pow, div_pow, this]; linarith; /-> ⊢ 0 ≤ qq (p i) -/ exact q0 i
  have N : ∑ i, DD τ L i * (kk i ^ 2 / 4 * qq (p i)) ≤ (∑ i : Fin 3, kk i * qq (p i)) / 2 := by
    rw [sum_div]; refine sum_le_sum fun i _ => ?_
    --> m : ↑r ≤ |(fun i => (p i).valMinAbs) i✝|;  x✝ : i ∈ univ
    --> ⊢ DD τ L i * (kk ↑i ^ 2 / 4 * qq (p i)) ≤ kk ↑i * qq (p i) / 2
    have := k0 i; have := q0 i
    --> this✝ : 0 ≤ kk ↑i;  this : 0 ≤ qq (p i)
    unfold DD GT; grw [← t.fer.gks1 (chr2 _ _).pd]; /-> ⊢ (τ i + 1 / τ i - 2 * 0) * (kk ↑i ^ 2 / 4 * qq (p i)) ≤ kk ↑i * qq (p i) / 2 -/ linear_combination kk i * qq (p i) / 4 * c i
  have N0 : 0 ≤ ∑ i, DD τ L i * (kk i ^ 2 / 4 * qq (p i)) :=
    sum_nonneg fun i _ => mul_nonneg (DD_nn t i) (mul_nonneg (by positivity) (q0 i))
  have I := infrared h t (kk ·) p
  --> I : (∑ i, kk ↑i * qq (p i)) ^ 2 * Gh τ p ≤ ∑ i, DD τ L i * (kk ↑i ^ 2 / 4 * qq (p i))
  specialize e p
  --> e : ∀ (j : ℕ), rexp (-(tt j * ∑ i, kk ↑i * qq (p i))) ≤ E p j
  unfold Gup
  --> ⊢ Gh τ p - (∑ i, DD τ L i * (kk ↑i ^ 2 / 4 * qq (p i))) * WW NT (E p) ≤ …
  generalize ∑ i : Fin 3, kk i * qq (p i) = a at *
  --> a : ℝ;  e : ∀ (j : ℕ), rexp (-(tt j * a)) ≤ E p j;  A : (↑r / ↑L) ^ 2 / 2 ≤ a
  --> N : ∑ i, DD τ L i * (kk ↑i ^ 2 / 4 * qq (p i)) ≤ a / 2
  --> I : a ^ 2 * Gh τ p ≤ ∑ i, DD τ L i * (kk ↑i ^ 2 / 4 * qq (p i))
  generalize ∑ i, DD τ L i * (kk i ^ 2 / 4 * qq (p i)) = n at *
  --> n : ℝ;  N0 : 0 ≤ n;  N : n ≤ a / 2;  I : a ^ 2 * Gh τ p ≤ n
  --> ⊢ Gh τ p - n * WW NT (E p) ≤ 4 * ↑L ^ 2 / (↑r * (1 + 1e8 / ↑L * ↑r)) ^ 2
  have a0 : 0 < a := lt_of_lt_of_le (by positivity) A
  have T0 := tt_nn NT
  --> T0 : 0 ≤ tt NT
  have W : 1 ≤ a ^ 2 * WW NT (E p) + 2 / (1 + tt NT * a) := by
    refine (WW_ge a0.le NT).trans (add_le_add ?_ ?_)
    --> ⊢ (a ^ 2 * WW NT fun j => rexp (-(tt j * a))) ≤ a ^ 2 * WW NT (E p)
    · unfold WW; gcongr with j; nlinarith [tt_le j, tt_nn j]; apply e; /-> j : ℕ;  a✝ : j ∈ range NT  ⊢ (fun j => rexp (-(tt j * a))) (j + 1) ≤ E p (j + 1) -/ apply e
    --> ⊢ (tt NT * a + 1) * rexp (-(tt NT * a)) ≤ 2 / (1 + tt NT * a)
    · have := quadratic_le_exp_of_nonneg (mul_nonneg T0 a0.le)
      --> this : 1 + tt NT * a + (tt NT * a) ^ 2 / 2 ≤ rexp (tt NT * a)
      rw [exp_neg]; field_simp; /-> ⊢ (tt NT * a + 1) * (1 + tt NT * a) ≤ rexp (tt NT * a) * 2 -/ linarith
  trans 1 / (a * (1 + tt NT * a))
  --> ⊢ Gh τ p - n * WW NT (E p) ≤ 1 / (a * (1 + tt NT * a))
  · have : a ^ 2 * (Gh τ p - n * WW NT (E p)) ≤ a / 2 * (2 / (1 + tt NT * a)) := by
      linear_combination I + n * W + (2 / (1 + tt NT * a)) * N
    field_simp at this ⊢; /-> this : a * (Gh τ p - n * WW NT (E p)) * (1 + a * tt NT) ≤ 1  ⊢ a * (Gh τ p - n * WW NT (E p)) * (1 + a * tt NT) ≤ 1 -/ linarith
  --> ⊢ 1 / (a * (1 + tt NT * a)) ≤ 4 * ↑L ^ 2 / (↑r * (1 + 1e8 / ↑L * ↑r)) ^ 2
  · grw [← T, ← A, ← A]; norm_num; field_simp; /-> ⊢ 2 ^ 2 * (↑L + ↑r * 100000000) ^ 2 ≤ (↑L ^ 2 * 2 + 20000000000000000 * ↑r ^ 2) * 4 -/ nlinarith only [sq_nonneg (L - 100000000 * r : ℝ)]

/-- Up to `2e-6`, the infrared bound minus the two-point function is positive definite. -/
def Slack (τ : Fin 3 → ℝ) (L : ℕ) [NeZero L] := ∃ ν : Tor L → ℝ, (∀ p, 0 ≤ ν p) ∧ ∀ a : Fin 3 → ℕ, (∀ i, a i < 6) →
  |∑ p, ν p * ∏ i, co (p i * (a i : ZMod L)) + GT τ (fun i => (a i : ZMod L)) - ∑ d, DD τ L d * CC d (a 0) (a 1) (a 2)| ≤ 2e-6

theorem upper_of (t : Pos1 τ) (c : ∀ i, (τ i + 1 / τ i) * kk i ≤ 2) (T : 20000000000000000 ≤ tt NT)
    {β} (b : 0 ≤ β) (l : ∀ i, τ i ≤ tau β i) (H : ∀ L [NeZero L], 100 ≤ L → ¬ Slack τ L) : Upper β := by
  refine csInf_le ⟨0, fun x h => by rcases h with rfl | h; simp; exact h.1⟩ (.inr ⟨b, 1e-7, by norm_num, fun n => ?_⟩)
  --> n : ℕ  ⊢ 1e-7 ≤ Problem.magnetisation β n
  by_contra! m
  --> m : Problem.magnetisation β n < 1e-7  ⊢ False
  choose f fc fe using fun i j => fc_mom (mul_nonneg (tt_nn j) (le_trans (by simp) (kk_ge i)))
  --> f : ℕ → ℕ → ℝ → ℝ;  fc : ∀ (i j : ℕ), FC (f i j) (mom (tt j * kk i))
  --> fe : ∀ (i j : ℕ) (q : ℝ), 0 ≤ q ∧ q ≤ 1 → rexp (-(tt j * kk i * q)) ≤ f i j q
  have F (d i j) : FC (fun q => (if i = d then q else 1) * f i j q) (m1 d i j) := by
    unfold m1 m0; split_ifs; exact (fc i j).mul; /-> h✝ : ¬i = d  ⊢ FC (fun q => 1 * f i j q) fun a => mom (tt j * kk i) a -/ simpa using fc i j
  obtain ⟨M, hM⟩ := eventually_atTop.1 ((eventually_ge_atTop (2 * n + 100 + 10000000 * #(Problem.box n))).and
    (eventually_all.2 fun x : Fin 3 × Fin 3 × Fin (NT + 1) × Fin 6 => F x.1 x.2.1 x.2.2.1 x.2.2.2))
  --> M : ℕ
  --> hM : ∀ (b : ℕ), M ≤ b → 2 * n + 100 + 10000000 * #(Problem.box n) ≤ b ∧ ∀ (i : Fin 3 × Fin 3 × Fin (NT + 1) × Fin 6) [inst : NeZero b], ∑ p, (fun q => (if ↑i.2.1 = ↑i.1 then q else 1) * f (↑i.2.1) (↑i.2.2.1) q) (qq p) * co (p * ↑↑i.2.2.2) = ↑b * m1 ↑i.1 ↑i.2.1 ↑i.2.2.1 ↑i.2.2.2
  obtain ⟨L, ev, big, F⟩ : ∃ L, Even L ∧ M ≤ L ∧ True := ⟨M + M, by simp⟩
  obtain ⟨big, F⟩ := hM L big
  --> big : 2 * n + 100 + 10000000 * #(Problem.box n) ≤ L
  --> F : ∀ (i : Fin 3 × Fin 3 × Fin (NT + 1) × Fin 6) [inst : NeZero L], ∑ p, (fun q => (if ↑i.2.1 = ↑i.1 then q else 1) * f (↑i.2.1) (↑i.2.2.1) q) (qq p) * co (p * ↑↑i.2.2.2) = ↑L * m1 ↑i.1 ↑i.2.1 ↑i.2.2.1 ↑i.2.2.2
  have : NeZero L := ⟨by omega⟩
  have l0 : (0 : ℝ) < L ^ 3 := mod_cast NeZero.pos (L ^ 3)
  let E (p : Tor L) j := ∏ i : Fin 3, f i j (qq (p i))
  have S := tail_sum ev t c T E fun p j => by
    --> p : Tor L;  j : ℕ  ⊢ rexp (-(tt j * ∑ i, kk ↑i * qq (p i))) ≤ E p j
    simp only [mul_sum, ← sum_neg_distrib, exp_sum, ← mul_assoc]
    --> ⊢ ∏ x, rexp (-(tt j * kk ↑x * qq (p x))) ≤ E p j
    exact prod_le_prod (fun _ _ => exp_nonneg _) fun i _ => fe _ _ _ (qq_mem _)
  --> S : ∑ p, max 0 (Gh τ p - Gup τ p (E p)) ≤ max 0 (Gh τ 0) + 104e-8 * ↑L ^ 3
  refine H L (by omega) ⟨fun p => max 0 (Gup τ p (E p) - Gh τ p) / L ^ 3, fun p => by positivity, fun a ha => ?_⟩
  --> a : Fin 3 → ℕ;  ha : ∀ (i : Fin 3), a i < 6
  --> ⊢ |(∑ p, (fun p => max 0 (Gup τ p (E p) - Gh τ p) / ↑L ^ 3) p * ∏ i, co (p i * ↑(a i)) + GT τ fun i => ↑(a i)) - ∑ d, DD τ L d * CC (↑d) (a 0) (a 1) (a 2)| ≤ 2e-6
  have A (d : Fin 3) (j) (h : j < NT + 1) :
      L ^ 3 * m3 d j (a 0) (a 1) (a 2) = ∑ p : Tor L, qq (p d) * E p j * ∏ i, co (p i * (a i : ZMod L)) := by
    have := Fintype.prod_congr _ _ fun i => F (d, i, ⟨j, h⟩, ⟨_, ha i⟩)
    --> this : ∏ a_1, ∑ p, (fun q => (if ↑(d, a_1, ⟨j, h⟩, ⟨a a_1, ⋯⟩).2.1 = ↑(d, a_1, ⟨j, h⟩, ⟨a a_1, ⋯⟩).1 then q else 1) * f (↑(d, a_1, ⟨j, h⟩, ⟨a a_1, ⋯⟩).2.1) (↑(d, a_1, ⟨j, h⟩, ⟨a a_1, ⋯⟩).2.2.1) q) (qq p) * co (p * ↑↑(d, a_1, ⟨j, h⟩, ⟨a a_1, ⋯⟩).2.2.2) = ∏ a_1, ↑L * m1 ↑(d, a_1, ⟨j, h⟩, ⟨a a_1, ⋯⟩).1 ↑(d, a_1, ⟨j, h⟩, ⟨a a_1, ⋯⟩).2.1 ↑(d, a_1, ⟨j, h⟩, ⟨a a_1, ⋯⟩).2.2.1 ↑(d, a_1, ⟨j, h⟩, ⟨a a_1, ⋯⟩).2.2.2
    simp only [Fintype.prod_sum, prod_mul_distrib, Fin.val_inj, Fintype.prod_ite_eq'] at this
    --> this : ∑ x, (qq (x d) * ∏ x_1, f (↑x_1) j (qq (x x_1))) * ∏ x_1, co (x x_1 * ↑(a x_1)) = (∏ x, ↑L) * ∏ x, m1 (↑d) (↑x) j (a x)
    rw [this]; /-> ⊢ ↑L ^ 3 * m3 (↑d) j (a 0) (a 1) (a 2) = (∏ x, ↑L) * ∏ x, m1 (↑d) (↑x) j (a x) -/ simp [Fin.prod_univ_three, m3]
  have B : L ^ 3 * ∑ d, DD τ L d * CC d (a 0) (a 1) (a 2) = ∑ p, Gup τ p (E p) * ∏ i, co (p i * (a i : ZMod L)) := by
    simp only [Gup, sum_mul]; rw [sum_comm, mul_sum]; refine sum_congr rfl fun d _ => ?_
    --> d : Fin 3;  x✝ : d ∈ univ
    --> ⊢ ↑L ^ 3 * (DD τ L d * CC (↑d) (a 0) (a 1) (a 2)) = ∑ x, DD τ L d * (kk ↑d ^ 2 / 4 * qq (x d)) * WW NT (E x) * ∏ i, co (x i * ↑(a i))
    simp only [WW, CC, mul_sum, sum_mul]; rw [sum_comm]; refine sum_congr rfl fun j h => ?_
    --> j : ℕ;  h : j ∈ range NT
    --> ⊢ ↑L ^ 3 * (DD τ L d * (kk ↑d ^ 2 / 4 * ((tt (j + 1) ^ 2 - tt j ^ 2) / 4 * (m3 (↑d) j (a 0) (a 1) (a 2) + m3 (↑d) (j + 1) (a 0) (a 1) (a 2))))) = ∑ x, … * ((tt (j + 1) ^ 2 - tt j ^ 2) / 4 * (E x j + E x (j + 1))) * ∏ i, co (x i * ↑(a i))
    simp only [mul_left_comm ((L : ℝ) ^ 3)]
    --> ⊢ DD τ L d * (kk ↑d ^ 2 / 4 * ((tt (j + 1) ^ 2 - tt j ^ 2) / 4 * (↑L ^ 3 * …))) = …
    rw [mul_add, A _ _ (by grind), A _ _ (by grind), ← sum_add_distrib]; simp only [mul_sum]
    --> ⊢ ∑ i, DD τ L d * (kk ↑d ^ 2 / 4 * ((tt (j + 1) ^ 2 - tt j ^ 2) / 4 * (qq (i d) * E i j * ∏ i_1, co (i i_1 * ↑(a i_1)) + qq (i d) * E i (j + 1) * ∏ i_1, co (i i_1 * ↑(a i_1))))) = …
    exact sum_congr rfl fun p _ => by ring
  have Z : max 0 (Gh τ (0 : Tor L)) ≤ 2e-7 * L ^ 3 := max_le (by positivity) (by
    --> ⊢ Gh τ 0 ≤ 2e-7 * ↑L ^ 3
    have : (10000000 * #(Problem.box n) : ℝ) ≤ L ^ 3 := mod_cast le_trans (by omega) (Nat.le_self_pow (by simp) L)
    grw [zero_mode t l (n := n) (by omega), m]; /-> ⊢ ↑L ^ 3 * 1e-7 + ↑(#(Problem.box n)) ≤ 2e-7 * ↑L ^ 3 -/ linarith)
  rw [← mul_le_mul_iff_right₀ (abs_pos.2 l0.ne'), ← abs_mul, mul_sub, mul_add, B, ← inversion, mul_sum, ← sum_add_distrib,
    ← sum_sub_distrib, abs_of_pos l0]
  --> ⊢ |∑ x, (↑L ^ 3 * (… x * ∏ i, co (x i * ↑(a i))) + Gh τ x * ∏ i, co (x i * ↑(a i)) - Gup τ x (E x) * ∏ i, co (x i * ↑(a i)))| ≤ ↑L ^ 3 * 2e-6
  refine (abs_sum_le_sum_abs _ _).trans ((sum_le_sum fun p _ => ?_).trans (S.trans (by linarith)))
  --> p : Tor L;  x✝ : p ∈ univ
  --> ⊢ |↑L ^ 3 * (… p * ∏ i, co (p i * ↑(a i))) + Gh τ p * ∏ i, co (p i * ↑(a i)) - Gup τ p (E p) * ∏ i, co (p i * ↑(a i))| ≤ max 0 (Gh τ p - Gup τ p (E p))
  have : |∏ i, co (p i * (a i : ZMod L))| ≤ 1 := by rw [abs_prod]; /-> ⊢ ∏ x, |co (p x * ↑(a x))| ≤ 1 -/ exact prod_le_one (by simp) fun _ _ => abs_co _
  rw [← mul_assoc, mul_div_cancel₀ _ l0.ne', ← add_mul, ← sub_mul, abs_mul]; grw [this]
  --> ⊢ |max 0 (Gup τ p (E p) - Gh τ p) + Gh τ p - Gup τ p (E p)| * 1 ≤ max 0 (Gh τ p - Gup τ p (E p))
  clear * -; /-> this : NeZero L -/ grind
end Ising

end
end

section -- I.U0

open Ising Finset
theorem main : Facts → Upper (0.31304) := by
  rintro ⟨T, h0, h1, h2, h3, h4, h5, h6, h7, h8, h9, h10, h11, h12, h13, h14, -⟩
  --> T : 20000000000000000 ≤ Numerics.tt Numerics.NT;  h0 : |Numerics.CC 0 0 0 0 - 0.13321| < 3e-5
  --> h1 : |Numerics.CC 0 1 0 0 - 1010e-5| < 3e-5;  h2 : |Numerics.CC 0 0 1 0 - 6331e-5| < 3e-5
  --> h3 : |Numerics.CC 0 0 0 1 - 5159e-5| < 3e-5;  h4 : |Numerics.CC 1 0 0 0 - 8783e-5| < 3e-5
  --> h5 : |Numerics.CC 1 1 0 0 - 5063e-5| < 3e-5;  h6 : |Numerics.CC 1 0 1 0 - 296e-5| < 3e-5
  --> h7 : |Numerics.CC 1 0 0 1 - 3675e-5| < 3e-5;  h8 : |Numerics.CC 2 0 0 0 - 4768e-5| < 3e-5
  --> h9 : |Numerics.CC 2 1 0 0 - 2984e-5| < 3e-5;  h10 : |Numerics.CC 2 0 1 0 - 2670e-5| < 3e-5
  --> h11 : |Numerics.CC 2 0 0 1 - -53e-5| < 3e-5;  h12 : 0.3032 ≤ 1 - 2 / (Real.exp (2 * 0.31304 * 1) + 1)
  --> h13 : 0.230559 ≤ 1 - 2 / (Real.exp (2 * 0.31304 * 0.75) + 1)
  --> h14 : 0.155254 ≤ 1 - 2 / (Real.exp (2 * 0.31304 * 0.5) + 1)
  have t : Pos1 ![0.3032, 0.230559, 0.155254] := fun i => by fin_cases i <;> norm_num
  refine upper_of t (fun i => by fin_cases i <;> norm_num [Numerics.kk]) T
    (by norm_num) (fun i => by norm_num at h12 h13 h14; fin_cases i <;> norm_num [tau, Problem.coupling] <;> assumption) ?_
  --> ⊢ ∀ (L : ℕ) [inst : NeZero L], 100 ≤ L → ¬Slack ![0.3032, 0.230559, 0.155254] L
  rintro L _ - ⟨ν, p, h⟩
  --> L : ℕ;  ν : Tor L → ℝ;  p : ∀ (p : Tor L), 0 ≤ ν p
  --> h : ∀ (a : Fin 3 → ℕ), (∀ (i : Fin 3), a i < 6) → |(∑ p, ν p * ∏ i, co (p i * ↑(a i)) + GT ![0.3032, 0.230559, 0.155254] fun i => ↑(a i)) - ∑ d, DD ![0.3032, 0.230559, 0.155254] L d * Numerics.CC (↑d) (a 0) (a 1) (a 2)| ≤ 2e-6
  --> ⊢ False
  have A (a : Fin 3 → ℕ) : |∑ p, ν p * ∏ i, co (p i * (a i : ZMod L))| ≤ ∑ p, ν p :=
    (abs_sum_le_sum_abs _ _).trans (sum_le_sum fun x _ => by
      --> a : Fin 3 → ℕ;  x : Tor L;  x✝ : x ∈ univ  ⊢ |ν x * ∏ i, co (x i * ↑(a i))| ≤ ν x
      rw [abs_mul, abs_prod, abs_of_nonneg (p x)]; /-> ⊢ ν x * ∏ x_1, |co (x x_1 * ↑(a x_1))| ≤ ν x -/ exact mul_le_of_le_one_right (p x) (prod_le_one (by simp) fun _ _ => abs_co _))
  have z := h 0 (by simp)
  --> z : |(∑ p, ν p * ∏ i, co (p i * ↑(0 i)) + GT ![0.3032, 0.230559, 0.155254] fun i => ↑(0 i)) - ∑ d, DD ![0.3032, 0.230559, 0.155254] L d * Numerics.CC (↑d) (0 0) (0 1) (0 2)| ≤ 2e-6
  have g (τ) (t : Pos1 τ) : GT τ (fun _ => (0 : ZMod L)) = 1 := by rw [← Pi.zero_def]; /-> ⊢ GT τ 0 = 1 -/ simp [GT, t.fer.const]
  --> g : ∀ (τ : Fin 3 → ℝ), Pos1 τ → (GT τ fun x => 0) = 1
  have e (j : Fin 3) : (fun i => ((Pi.single j 1 : Fin 3 → ℕ) i : ZMod L)) = Pi.single j 1 := by ext; /-> ⊢ ↑(Pi.single j 1 x✝) = Pi.single j 1 x✝ -/ simp [Pi.single_apply]
  have B j := And.intro (h (Pi.single j 1) (by revert j; decide)) (A (Pi.single j 1))
  --> B : ∀ (j : Fin 3), |(∑ p, ν p * ∏ i, co (p i * ↑(Pi.single j 1 i)) + GT ![0.3032, 0.230559, 0.155254] fun i => ↑(Pi.single j 1 i)) - ∑ d, DD ![0.3032, 0.230559, 0.155254] L d * Numerics.CC (↑d) (Pi.single j 1 0) (Pi.single j 1 1) (Pi.single j 1 2)| ≤ 2e-6 ∧ |∑ p, ν p * ∏ i, co (p i * ↑(Pi.single j 1 i))| ≤ ∑ p, ν p
  simp only [e] at B
  --> B : ∀ (j : Fin 3), |… + GT ![0.3032, 0.230559, 0.155254] (Pi.single j 1) - …| ≤ 2e-6 ∧ …
  have D i {a b : ℝ} (h : |a| < b) := abs_le.1 ((abs_mul _ a).trans_le
    (mul_le_mul (abs_of_nonneg (DD_nn (L := L) t i)).le h.le (abs_nonneg _) (DD_nn t i)))
  --> D : ∀ (i : Fin 3) {a b : ℝ}, |a| < b → -(DD ![0.3032, 0.230559, 0.155254] L i * b) ≤ DD ![0.3032, 0.230559, 0.155254] L i * a ∧ DD ![0.3032, 0.230559, 0.155254] L i * a ≤ DD ![0.3032, 0.230559, 0.155254] L i * b
  have a := B 0; have b := B 1; have c := B 2
  --> a : |∑ p, ν p * ∏ i, co (p i * ↑(Pi.single 0 1 i)) + GT ![0.3032, 0.230559, 0.155254] (Pi.single 0 1) - ∑ d, DD ![0.3032, 0.230559, 0.155254] L d * Numerics.CC (↑d) (Pi.single 0 1 0) (Pi.single 0 1 1) (Pi.single 0 1 2)| ≤ 2e-6 ∧ |∑ p, ν p * ∏ i, co (p i * ↑(Pi.single 0 1 i))| ≤ ∑ p, ν p
  --> b : |∑ p, ν p * ∏ i, co (p i * ↑(Pi.single 1 1 i)) + GT ![0.3032, 0.230559, 0.155254] (Pi.single 1 1) - ∑ d, DD ![0.3032, 0.230559, 0.155254] L d * Numerics.CC (↑d) (Pi.single 1 1 0) (Pi.single 1 1 1) (Pi.single 1 1 2)| ≤ 2e-6 ∧ |∑ p, ν p * ∏ i, co (p i * ↑(Pi.single 1 1 i))| ≤ ∑ p, ν p
  --> c : |∑ p, ν p * ∏ i, co (p i * ↑(Pi.single 2 1 i)) + GT ![0.3032, 0.230559, 0.155254] (Pi.single 2 1) - ∑ d, DD ![0.3032, 0.230559, 0.155254] L d * Numerics.CC (↑d) (Pi.single 2 1 0) (Pi.single 2 1 1) (Pi.single 2 1 2)| ≤ 2e-6 ∧ |∑ p, ν p * ∏ i, co (p i * ↑(Pi.single 2 1 i))| ≤ ∑ p, ν p
  apply D 0 at h0; apply D 0 at h1; apply D 0 at h2; apply D 0 at h3; apply D 1 at h4; apply D 1 at h5
  --> h0 : -(DD ![0.3032, 0.230559, 0.155254] L 0 * 3e-5) ≤ DD ![0.3032, 0.230559, 0.155254] L 0 * (Numerics.CC 0 0 0 0 - 0.13321) ∧ DD ![0.3032, 0.230559, 0.155254] L 0 * (Numerics.CC 0 0 0 0 - 0.13321) ≤ DD ![0.3032, 0.230559, 0.155254] L 0 * 3e-5
  --> h1 : -(DD ![0.3032, 0.230559, 0.155254] L 0 * 3e-5) ≤ DD ![0.3032, 0.230559, 0.155254] L 0 * (Numerics.CC 0 1 0 0 - 1010e-5) ∧ DD ![0.3032, 0.230559, 0.155254] L 0 * (Numerics.CC 0 1 0 0 - 1010e-5) ≤ DD ![0.3032, 0.230559, 0.155254] L 0 * 3e-5
  --> h2 : -(DD ![0.3032, 0.230559, 0.155254] L 0 * 3e-5) ≤ DD ![0.3032, 0.230559, 0.155254] L 0 * (Numerics.CC 0 0 1 0 - 6331e-5) ∧ DD ![0.3032, 0.230559, 0.155254] L 0 * (Numerics.CC 0 0 1 0 - 6331e-5) ≤ DD ![0.3032, 0.230559, 0.155254] L 0 * 3e-5
  --> h3 : -(DD ![0.3032, 0.230559, 0.155254] L 0 * 3e-5) ≤ DD ![0.3032, 0.230559, 0.155254] L 0 * (Numerics.CC 0 0 0 1 - 5159e-5) ∧ DD ![0.3032, 0.230559, 0.155254] L 0 * (Numerics.CC 0 0 0 1 - 5159e-5) ≤ DD ![0.3032, 0.230559, 0.155254] L 0 * 3e-5
  --> h4 : -(DD ![0.3032, 0.230559, 0.155254] L 1 * 3e-5) ≤ DD ![0.3032, 0.230559, 0.155254] L 1 * (Numerics.CC 1 0 0 0 - 8783e-5) ∧ DD ![0.3032, 0.230559, 0.155254] L 1 * (Numerics.CC 1 0 0 0 - 8783e-5) ≤ DD ![0.3032, 0.230559, 0.155254] L 1 * 3e-5
  --> h5 : -(DD ![0.3032, 0.230559, 0.155254] L 1 * 3e-5) ≤ DD ![0.3032, 0.230559, 0.155254] L 1 * (Numerics.CC 1 1 0 0 - 5063e-5) ∧ DD ![0.3032, 0.230559, 0.155254] L 1 * (Numerics.CC 1 1 0 0 - 5063e-5) ≤ DD ![0.3032, 0.230559, 0.155254] L 1 * 3e-5
  apply D 1 at h6; apply D 1 at h7; apply D 2 at h8; apply D 2 at h9; apply D 2 at h10; apply D 2 at h11
  --> h6 : -(DD ![0.3032, 0.230559, 0.155254] L 1 * 3e-5) ≤ DD ![0.3032, 0.230559, 0.155254] L 1 * (Numerics.CC 1 0 1 0 - 296e-5) ∧ DD ![0.3032, 0.230559, 0.155254] L 1 * (Numerics.CC 1 0 1 0 - 296e-5) ≤ DD ![0.3032, 0.230559, 0.155254] L 1 * 3e-5
  --> h7 : -(DD ![0.3032, 0.230559, 0.155254] L 1 * 3e-5) ≤ DD ![0.3032, 0.230559, 0.155254] L 1 * (Numerics.CC 1 0 0 1 - 3675e-5) ∧ DD ![0.3032, 0.230559, 0.155254] L 1 * (Numerics.CC 1 0 0 1 - 3675e-5) ≤ DD ![0.3032, 0.230559, 0.155254] L 1 * 3e-5
  --> h8 : -(DD ![0.3032, 0.230559, 0.155254] L 2 * 3e-5) ≤ DD ![0.3032, 0.230559, 0.155254] L 2 * (Numerics.CC 2 0 0 0 - 4768e-5) ∧ DD ![0.3032, 0.230559, 0.155254] L 2 * (Numerics.CC 2 0 0 0 - 4768e-5) ≤ DD ![0.3032, 0.230559, 0.155254] L 2 * 3e-5
  --> h9 : -(DD ![0.3032, 0.230559, 0.155254] L 2 * 3e-5) ≤ DD ![0.3032, 0.230559, 0.155254] L 2 * (Numerics.CC 2 1 0 0 - 2984e-5) ∧ DD ![0.3032, 0.230559, 0.155254] L 2 * (Numerics.CC 2 1 0 0 - 2984e-5) ≤ DD ![0.3032, 0.230559, 0.155254] L 2 * 3e-5
  --> h10 : -(DD ![0.3032, 0.230559, 0.155254] L 2 * 3e-5) ≤ DD ![0.3032, 0.230559, 0.155254] L 2 * (Numerics.CC 2 0 1 0 - 2670e-5) ∧ DD ![0.3032, 0.230559, 0.155254] L 2 * (Numerics.CC 2 0 1 0 - 2670e-5) ≤ DD ![0.3032, 0.230559, 0.155254] L 2 * 3e-5
  --> h11 : -(DD ![0.3032, 0.230559, 0.155254] L 2 * 3e-5) ≤ DD ![0.3032, 0.230559, 0.155254] L 2 * (Numerics.CC 2 0 0 1 - -53e-5) ∧ DD ![0.3032, 0.230559, 0.155254] L 2 * (Numerics.CC 2 0 0 1 - -53e-5) ≤ DD ![0.3032, 0.230559, 0.155254] L 2 * 3e-5
  simp [abs_le, Fin.sum_univ_three, DD, g _ t] at a b c z h0 h1 h2 h3 h4 h5 h6 h7 h8 h9 h10 h11
  --> h0 : -((0.3032 + 0.3032⁻¹ - 2 * GT ![0.3032, 0.230559, 0.155254] (Pi.single 0 1)) * 3e-5) ≤ (0.3032 + 0.3032⁻¹ - 2 * GT ![0.3032, 0.230559, 0.155254] (Pi.single 0 1)) * (Numerics.CC 0 0 0 0 - 0.13321) ∧ (0.3032 + 0.3032⁻¹ - 2 * GT ![0.3032, 0.230559, 0.155254] (Pi.single 0 1)) * (Numerics.CC 0 0 0 0 - 0.13321) ≤ (0.3032 + 0.3032⁻¹ - 2 * GT ![0.3032, 0.230559, 0.155254] (Pi.single 0 1)) * 3e-5
  --> h1 : -((0.3032 + 0.3032⁻¹ - 2 * GT ![0.3032, 0.230559, 0.155254] (Pi.single 0 1)) * 3e-5) ≤ (0.3032 + 0.3032⁻¹ - 2 * GT ![0.3032, 0.230559, 0.155254] (Pi.single 0 1)) * (Numerics.CC 0 1 0 0 - 1010e-5) ∧ (0.3032 + 0.3032⁻¹ - 2 * GT ![0.3032, 0.230559, 0.155254] (Pi.single 0 1)) * (Numerics.CC 0 1 0 0 - 1010e-5) ≤ (0.3032 + 0.3032⁻¹ - 2 * GT ![0.3032, 0.230559, 0.155254] (Pi.single 0 1)) * 3e-5
  --> h2 : -((0.3032 + 0.3032⁻¹ - 2 * GT ![0.3032, 0.230559, 0.155254] (Pi.single 0 1)) * 3e-5) ≤ (0.3032 + 0.3032⁻¹ - 2 * GT ![0.3032, 0.230559, 0.155254] (Pi.single 0 1)) * (Numerics.CC 0 0 1 0 - 6331e-5) ∧ (0.3032 + 0.3032⁻¹ - 2 * GT ![0.3032, 0.230559, 0.155254] (Pi.single 0 1)) * (Numerics.CC 0 0 1 0 - 6331e-5) ≤ (0.3032 + 0.3032⁻¹ - 2 * GT ![0.3032, 0.230559, 0.155254] (Pi.single 0 1)) * 3e-5
  --> h3 : -((0.3032 + 0.3032⁻¹ - 2 * GT ![0.3032, 0.230559, 0.155254] (Pi.single 0 1)) * 3e-5) ≤ (0.3032 + 0.3032⁻¹ - 2 * GT ![0.3032, 0.230559, 0.155254] (Pi.single 0 1)) * (Numerics.CC 0 0 0 1 - 5159e-5) ∧ (0.3032 + 0.3032⁻¹ - 2 * GT ![0.3032, 0.230559, 0.155254] (Pi.single 0 1)) * (Numerics.CC 0 0 0 1 - 5159e-5) ≤ (0.3032 + 0.3032⁻¹ - 2 * GT ![0.3032, 0.230559, 0.155254] (Pi.single 0 1)) * 3e-5
  --> h4 : -((0.230559 + 0.230559⁻¹ - 2 * GT ![0.3032, 0.230559, 0.155254] (Pi.single 1 1)) * 3e-5) ≤ (0.230559 + 0.230559⁻¹ - 2 * GT ![0.3032, 0.230559, 0.155254] (Pi.single 1 1)) * (Numerics.CC 1 0 0 0 - 8783e-5) ∧ (0.230559 + 0.230559⁻¹ - 2 * GT ![0.3032, 0.230559, 0.155254] (Pi.single 1 1)) * (Numerics.CC 1 0 0 0 - 8783e-5) ≤ (0.230559 + 0.230559⁻¹ - 2 * GT ![0.3032, 0.230559, 0.155254] (Pi.single 1 1)) * 3e-5
  --> h5 : -((0.230559 + 0.230559⁻¹ - 2 * GT ![0.3032, 0.230559, 0.155254] (Pi.single 1 1)) * 3e-5) ≤ (0.230559 + 0.230559⁻¹ - 2 * GT ![0.3032, 0.230559, 0.155254] (Pi.single 1 1)) * (Numerics.CC 1 1 0 0 - 5063e-5) ∧ (0.230559 + 0.230559⁻¹ - 2 * GT ![0.3032, 0.230559, 0.155254] (Pi.single 1 1)) * (Numerics.CC 1 1 0 0 - 5063e-5) ≤ (0.230559 + 0.230559⁻¹ - 2 * GT ![0.3032, 0.230559, 0.155254] (Pi.single 1 1)) * 3e-5
  --> h6 : -((0.230559 + 0.230559⁻¹ - 2 * GT ![0.3032, 0.230559, 0.155254] (Pi.single 1 1)) * 3e-5) ≤ (0.230559 + 0.230559⁻¹ - 2 * GT ![0.3032, 0.230559, 0.155254] (Pi.single 1 1)) * (Numerics.CC 1 0 1 0 - 296e-5) ∧ (0.230559 + 0.230559⁻¹ - 2 * GT ![0.3032, 0.230559, 0.155254] (Pi.single 1 1)) * (Numerics.CC 1 0 1 0 - 296e-5) ≤ (0.230559 + 0.230559⁻¹ - 2 * GT ![0.3032, 0.230559, 0.155254] (Pi.single 1 1)) * 3e-5
  --> h7 : -((0.230559 + 0.230559⁻¹ - 2 * GT ![0.3032, 0.230559, 0.155254] (Pi.single 1 1)) * 3e-5) ≤ (0.230559 + 0.230559⁻¹ - 2 * GT ![0.3032, 0.230559, 0.155254] (Pi.single 1 1)) * (Numerics.CC 1 0 0 1 - 3675e-5) ∧ (0.230559 + 0.230559⁻¹ - 2 * GT ![0.3032, 0.230559, 0.155254] (Pi.single 1 1)) * (Numerics.CC 1 0 0 1 - 3675e-5) ≤ (0.230559 + 0.230559⁻¹ - 2 * GT ![0.3032, 0.230559, 0.155254] (Pi.single 1 1)) * 3e-5
  --> h8 : -((0.155254 + 0.155254⁻¹ - 2 * GT ![0.3032, 0.230559, 0.155254] (Pi.single 2 1)) * 3e-5) ≤ (0.155254 + 0.155254⁻¹ - 2 * GT ![0.3032, 0.230559, 0.155254] (Pi.single 2 1)) * (Numerics.CC 2 0 0 0 - 4768e-5) ∧ (0.155254 + 0.155254⁻¹ - 2 * GT ![0.3032, 0.230559, 0.155254] (Pi.single 2 1)) * (Numerics.CC 2 0 0 0 - 4768e-5) ≤ (0.155254 + 0.155254⁻¹ - 2 * GT ![0.3032, 0.230559, 0.155254] (Pi.single 2 1)) * 3e-5
  --> h9 : -((0.155254 + 0.155254⁻¹ - 2 * GT ![0.3032, 0.230559, 0.155254] (Pi.single 2 1)) * 3e-5) ≤ (0.155254 + 0.155254⁻¹ - 2 * GT ![0.3032, 0.230559, 0.155254] (Pi.single 2 1)) * (Numerics.CC 2 1 0 0 - 2984e-5) ∧ (0.155254 + 0.155254⁻¹ - 2 * GT ![0.3032, 0.230559, 0.155254] (Pi.single 2 1)) * (Numerics.CC 2 1 0 0 - 2984e-5) ≤ (0.155254 + 0.155254⁻¹ - 2 * GT ![0.3032, 0.230559, 0.155254] (Pi.single 2 1)) * 3e-5
  --> h10 : -((0.155254 + 0.155254⁻¹ - 2 * GT ![0.3032, 0.230559, 0.155254] (Pi.single 2 1)) * 3e-5) ≤ (0.155254 + 0.155254⁻¹ - 2 * GT ![0.3032, 0.230559, 0.155254] (Pi.single 2 1)) * (Numerics.CC 2 0 1 0 - 2670e-5) ∧ (0.155254 + 0.155254⁻¹ - 2 * GT ![0.3032, 0.230559, 0.155254] (Pi.single 2 1)) * (Numerics.CC 2 0 1 0 - 2670e-5) ≤ (0.155254 + 0.155254⁻¹ - 2 * GT ![0.3032, 0.230559, 0.155254] (Pi.single 2 1)) * 3e-5
  --> h11 : -((0.155254 + 0.155254⁻¹ - 2 * GT ![0.3032, 0.230559, 0.155254] (Pi.single 2 1)) * 3e-5) ≤ (0.155254 + 0.155254⁻¹ - 2 * GT ![0.3032, 0.230559, 0.155254] (Pi.single 2 1)) * (Numerics.CC 2 0 0 1 + 53e-5) ∧ (0.155254 + 0.155254⁻¹ - 2 * GT ![0.3032, 0.230559, 0.155254] (Pi.single 2 1)) * (Numerics.CC 2 0 0 1 + 53e-5) ≤ (0.155254 + 0.155254⁻¹ - 2 * GT ![0.3032, 0.230559, 0.155254] (Pi.single 2 1)) * 3e-5
  norm_num at a b c z h0 h1 h2 h3 h4 h5 h6 h7 h8 h9 h10 h11
  linarith

end
```
